# Two isomers of AlBeLiH: bounds proved in Lean

## Problem

I want rigorous lower and upper bounds on the ground-state energy of AlBeLiH at a geometry A minus that at a geometry B, in hartree. The Hamiltonian is the nonrelativistic Coulomb one, with fixed point nuclei, and each energy includes their repulsion. The Lean file below gives their positions in bohr. Each energy is the infimum over states of every spin.

## Result

The exact value is between -5.9345 and 6.1496.

## The claim in Lean 4

```lean
import Mathlib

open MeasureTheory

abbrev Space := EuclideanSpace ℝ (Fin 3)

/-- `N` quantum particles: their masses, their potential energy, and a condition on their wave function. -/
structure Particles (N : ℕ) where
  mass : Fin N → ℝ
  potential : (Fin N → Space) → ℝ
  Allowed : ((Fin N → Space) → ℝ) → Prop

def Particles.IsState {N : ℕ} (S : Particles N) (ψ : (Fin N → Space) → ℝ) : Prop :=
  ContDiff ℝ (⊤ : ℕ∞) ψ ∧ HasCompactSupport ψ ∧ S.Allowed ψ ∧ ∫ x, ψ x ^ 2 = 1

noncomputable def kinetic {N : ℕ} (mass : Fin N → ℝ) (ψ : (Fin N → Space) → ℝ)
    (x : Fin N → Space) : ℝ :=
  ∑ i, ∑ k, fderiv ℝ ψ x (Pi.single i (EuclideanSpace.single k 1)) ^ 2 / (2 * mass i)

noncomputable def Particles.energy {N : ℕ} (S : Particles N) (ψ : (Fin N → Space) → ℝ) : ℝ :=
  ∫ x, (kinetic S.mass ψ x + S.potential x * ψ x ^ 2)

noncomputable def Particles.groundEnergy {N : ℕ} (S : Particles N) : ℝ :=
  sInf (S.energy '' {ψ | S.IsState ψ})

/-- The Pauli principle for electrons, of which the first `up` have spin up and the rest spin down. -/
def Pauli {N : ℕ} (up : ℕ) (ψ : (Fin N → Space) → ℝ) : Prop :=
  ∀ i j : Fin N, i ≠ j → (i.val < up ↔ j.val < up) → ∀ x, ψ (x ∘ Equiv.swap i j) = -ψ x

/-- The Coulomb energy of electrons at `x`, among nuclei given as (charge, position). -/
noncomputable def coulomb {N : ℕ} (nuclei : List (ℝ × Space)) (x : Fin N → Space) : ℝ :=
  ∑ i, ((∑ j ∈ Finset.Iio i, 1 / ‖x i - x j‖) - (nuclei.map fun n => n.1 / ‖x i - n.2‖).sum)

/-- The Coulomb repulsion of the nuclei, with each pair counted once. -/
noncomputable def nuclearRepulsion : List (ℝ × Space) → ℝ
  | [] => 0
  | n :: rest => (rest.map fun m => n.1 * m.1 / ‖n.2 - m.2‖).sum + nuclearRepulsion rest

/-- `N` electrons, `up` of them with spin up, among fixed nuclei. -/
noncomputable def molecule (N up : ℕ) (nuclei : List (ℝ × Space)) : Particles N where
  mass _ := 1
  potential x := coulomb nuclei x + nuclearRepulsion nuclei
  Allowed := Pauli up

/-- The same particles, with a further condition on their wave function. -/
def Particles.restrict {N : ℕ} (S : Particles N) (P : ((Fin N → Space) → ℝ) → Prop) : Particles N :=
  { S with Allowed := fun ψ => S.Allowed ψ ∧ P ψ }

/-- The same particles, with `V` added to their potential energy. -/
def Particles.perturb {N : ℕ} (S : Particles N) (V : (Fin N → Space) → ℝ) : Particles N :=
  { S with potential := fun x => S.potential x + V x }

/-- The energy levels, by the min-max principle. They are counted from 0, with multiplicity. -/
noncomputable def Particles.level {N : ℕ} (S : Particles N) (k : ℕ) : ℝ :=
  sInf {E | ∃ ψ : Fin (k + 1) → (Fin N → Space) → ℝ, ∀ c : Fin (k + 1) → ℝ, ∑ a, c a ^ 2 = 1 →
    S.IsState (∑ a, c a • ψ a) ∧ S.energy (∑ a, c a • ψ a) ≤ E}

noncomputable def mean {N : ℕ} (f ψ : (Fin N → Space) → ℝ) : ℝ :=
  ∫ x, f x * ψ x ^ 2

/-- The value of `A` in the ground state, or its least value if there are several: the lower limit of
`A ψ` as the energy of `ψ` tends to the lowest. -/
noncomputable def Particles.groundValue {N : ℕ} (S : Particles N) (A : ((Fin N → Space) → ℝ) → ℝ) : ℝ :=
  sSup {a | ∃ ε > 0, ∀ ψ, S.IsState ψ → S.energy ψ ≤ S.groundEnergy + ε → a ≤ A ψ}

noncomputable def geometryA : List (ℝ × Space) :=
  [(3, !₂[0.041, -2.361, -3.306]), (13, !₂[-0.009, -0.113, 1.793]), (4, !₂[0.064, 1.928, -2.193]),
   (1, !₂[-0.256, 0.839, -4.622])]

noncomputable def geometryB : List (ℝ × Space) :=
  [(3, !₂[-3.193, -2.504, 0]), (4, !₂[-2.685, 2.303, 0]), (13, !₂[1.252, -0.21, 0]),
   (1, !₂[4.037, 1.033, 0])]

noncomputable def quantity : ℝ :=
  (molecule 21 11 geometryA).groundEnergy
    - (molecule 21 11 geometryB).groundEnergy

def Claim (bound : ℝ) : Prop :=
  bound ≤ quantity
```

## Numerical facts

These assertions were checked in ball arithmetic. The proof assumes them, as the proposition `Facts` about exact real numbers, with their definitions in the namespace `Numerics`. A body of `...` stands for an array in the certificate.

```python
# Left out here: 87 repetitive lines, which define qm_gauss_derivative, qm_gauss_coefficient, qm_boys_down, qm_hermite_coulomb, qm_expansion, qm_product, qm_overlap, qm_slopes, qm_triple, qm_cell, qm_below_gaussian, qm_below_shell and more.

def chg(a: Nat) -> Real:
    return (real(13) if a==0 else real(4) if a==1 else real(3) if a==2 else real(1))
def link(i: Nat, j: Nat, a: Nat, b: Nat, k: Nat, l: Nat, c: Nat, d: Nat) -> Nat:
    return 1 if (i==k and j==l or i==l and j==k) or (a==c and b==d or a==d and b==c) or ((a==c or a==d or b==c or b==d) and (k==i or k==j or l==i or l==j)) else 0
@table(5,3)
def geoA(a: Nat, k: Nat) -> Real:
    return ((-0.009 if k==0 else -0.113 if k==1 else 1.793) if a==0 else (0.064 if k==0 else 1.928 if k==1 else -2.193) if a==1 else (0.041 if k==0 else -2.361 if k==1 else -3.306) if a==2 else (-0.256 if k==0 else 0.839 if k==1 else -4.622))
def dsqA(a: Nat, b: Nat) -> Real:
    return (geoA(a,0)-geoA(b,0))**2+(geoA(a,1)-geoA(b,1))**2+(geoA(a,2)-geoA(b,2))**2
repA=sum(chg(a)*chg(b)/sqrt(dsqA(a,b)) for a in range(4) for b in range(a))
@table(5,3)
def geoB(a: Nat, k: Nat) -> Real:
    return ((1.252 if k==0 else -0.21 if k==1 else 0) if a==0 else (-2.685 if k==0 else 2.303 if k==1 else 0) if a==1 else (-3.193 if k==0 else -2.504 if k==1 else 0) if a==2 else (4.037 if k==0 else 1.033 if k==1 else 0))
def dsqB(a: Nat, b: Nat) -> Real:
    return (geoB(a,0)-geoB(b,0))**2+(geoB(a,1)-geoB(b,1))**2+(geoB(a,2)-geoB(b,2))**2
repB=sum(chg(a)*chg(b)/sqrt(dsqB(a,b)) for a in range(4) for b in range(a))

def nfA() -> Nat: ...
def nfpA() -> Nat: ...
def nxA() -> Nat: ...
def nhA() -> Nat: ...
def niA() -> Nat: ...
def ndA() -> Nat: ...
def nbA() -> Nat: ...
def nkA() -> Nat: ...
def nmA() -> Nat: ...
def ceA(i0: Nat) -> Nat: ...
def pnA(i0: Nat) -> Nat: ...
def xaA(i0: Nat) -> Nat: ...
def xbA(i0: Nat) -> Nat: ...
def xiA(i0: Nat) -> Nat: ...
def xjA(i0: Nat) -> Nat: ...
def waA(i0: Nat) -> Nat: ...
def wbA(i0: Nat) -> Nat: ...
def woA(i0: Nat) -> Nat: ...
def widA(i0: Nat, i1: Nat) -> Nat: ...
def fpA(i0: Nat, i1: Nat) -> Nat: ...
def f1A(i0: Nat) -> Nat: ...
def f2A(i0: Nat) -> Nat: ...
def hbaseA(i0: Nat) -> Nat: ...
def hLA(i0: Nat) -> Nat: ...
def hrelA(i0: Nat, i1: Nat, i2: Nat, i3: Nat) -> Nat: ...
def hfA(i0: Nat) -> Nat: ...
def htA(i0: Nat, i1: Nat) -> Nat: ...
def hokA(i0: Nat, i1: Nat) -> Nat: ...
def itfA(i0: Nat) -> Nat: ...
def itiA(i0: Nat) -> Nat: ...
def itoA(i0: Nat) -> Nat: ...
def dopA(i0: Nat) -> Nat: ...
def dfA(i0: Nat) -> Nat: ...
def dpA(i0: Nat, i1: Nat) -> Nat: ...
def dbA(i0: Nat) -> Nat: ...
def rnA(i0: Nat) -> Nat: ...
def riA(i0: Nat, i1: Nat) -> Nat: ...
def roA(i0: Nat) -> Nat: ...
def ncA(i0: Nat) -> Nat: ...
def loA(i0: Nat) -> Nat: ...
def cLA(i0: Nat) -> Nat: ...
def cllA(i0: Nat, i1: Nat) -> Nat: ...
def cmA(i0: Nat, i1: Nat) -> Nat: ...
def ciA(i0: Nat, i1: Nat) -> Nat: ...
def cidA(i0: Nat, i1: Nat, i2: Nat) -> Nat: ...
def exA(i0: Nat) -> Real: ...
def peA(i0: Nat, i1: Nat) -> Real: ...
def pcA(i0: Nat, i1: Nat) -> Real: ...
def thA(i0: Nat) -> Real: ...
def rxA(i0: Nat, i1: Nat) -> Real: ...
def zzA(i0: Nat, i1: Nat) -> Real: ...
def etaA() -> Real: ...
def mgA(i0: Nat) -> Real: ...
def zxA(i0: Nat, i1: Nat, i2: Nat) -> Real: ...
def zyA(i0: Nat, i1: Nat, i2: Nat) -> Real: ...
def hidA(f: Nat, t: Nat, u: Nat, v: Nat) -> Nat:
    return hbaseA(f)+hrelA(hLA(f),t,u,v)
@table(nxA())
def xqA(x: Nat) -> Real:
    return peA(xaA(x),xiA(x))+peA(xbA(x),xjA(x))
@table(nxA(),3)
def xQA(x: Nat, k: Nat) -> Real:
    return (peA(xaA(x),xiA(x))*geoA(xaA(x),k)+peA(xbA(x),xjA(x))*geoA(xbA(x),k))/(1 if xqA(x)==0 else xqA(x))
@table(nxA())
def xcA(x: Nat) -> Real:
    return pcA(xaA(x),xiA(x))*pcA(xbA(x),xjA(x))*exp(-(peA(xaA(x),xiA(x))*peA(xbA(x),xjA(x))/(1 if xqA(x)==0 else xqA(x)))*dsqA(xaA(x),xbA(x)))
@table(nfpA())
def fqA(f: Nat) -> Real:
    return exA(f1A(f))+exA(f2A(f))
@table(nfpA(),3)
def fQA(f: Nat, k: Nat) -> Real:
    return (exA(f1A(f))*geoA(ceA(f1A(f)),k)+exA(f2A(f))*geoA(ceA(f2A(f)),k))/fqA(f)
@table(nfpA(),nxA())
def alA(f: Nat, x: Nat) -> Real:
    return fqA(f)*xqA(x)/(fqA(f)+xqA(x))
@table(nfpA(),nxA())
def EtA(f: Nat, x: Nat) -> Real:
    return xcA(x)*sqrt(pi/(fqA(f)+xqA(x)))**3*exp(-alA(f,x)*((fQA(f,0)-xQA(x,0))**2+(fQA(f,1)-xQA(x,1))**2+(fQA(f,2)-xQA(x,2))**2))
def gyA(t: Nat, m: Real, y: Real, d: Real) -> Real:
    return y*y+m if t==2 else y*(y*y+3*m) if t==3 else qm_gauss_derivative(t,-m/2,d)
def gzA(t: Nat, m: Real, d: Real) -> Real:
    return m*d if t==1 else gyA(t,m,m*d,d)
def gdA(f: Nat, x: Nat, k: Nat, t: Nat, a: Real, e: Real) -> Real:
    return e if t==0 else gzA(t,a,fQA(f,k)-xQA(x,k))*e
def RxA(f: Nat, x: Nat, t: Nat, u: Nat, v: Nat, b: Real) -> Real:
    a=-(b+b)
    return gdA(f,x,0,t,a,gdA(f,x,1,u,a,gdA(f,x,2,v,a,EtA(f,x))))
def wxA(w: Nat, i: Nat, j: Nat) -> Nat:
    return woA(w)+i*pnA(wbA(w))+j
def RdA(f: Nat, w: Nat, t: Nat, u: Nat, v: Nat) -> Real:
    return sum(RxA(f,wxA(w,i,j),t,u,v,alA(f,wxA(w,i,j))) for i in range(pnA(waA(w))) for j in range(pnA(wbA(w))))
@table(nhA(),15)
def RtA(h: Nat, w: Nat) -> Real:
    return RdA(hfA(h),w,htA(h,0),htA(h,1),htA(h,2)) if hokA(h,w)==1 else 0
def RgA(h: Nat, f: Nat, w: Nat, t: Nat, u: Nat, v: Nat) -> Real:
    return RtA(h,w) if hokA(h,w)==1 and hfA(h)==f and htA(h,0)==t and htA(h,1)==u and htA(h,2)==v else RdA(f,w,t,u,v)
def XdA(k: Nat, f: Nat, i: Nat, g: Nat, j: Nat, t: Nat) -> Real:
    return qm_product(exA(f),geoA(ceA(f),k),i,exA(g),geoA(ceA(g),k),j,t)
@table(niA(),niA(),3,14)
def XtA(m: Nat, n: Nat, k: Nat, t: Nat) -> Real:
    return 0 if itiA(m)+itiA(n)<t else (XdA(k,itfA(m),itiA(m),itfA(n),itiA(n),t) if m==0 else ((0 if t==0 else 1/(2*(exA(itfA(m))+exA(itfA(n))))*XtA(m-1,n,k,t-1))+exA(itfA(n))*(geoA(ceA(itfA(n)),k)-geoA(ceA(itfA(m)),k))/(exA(itfA(m))+exA(itfA(n)))*XtA(m-1,n,k,t)+(real(t)+1)*XtA(m-1,n,k,t+1) if itfA(m-1)==itfA(m) and itiA(m)==itiA(m-1)+1 else XdA(k,itfA(m),itiA(m),itfA(n),itiA(n),t)))
def XgA(k: Nat, f: Nat, i: Nat, g: Nat, j: Nat, t: Nat) -> Real:
    return XtA(itoA(f)+i,itoA(g)+j,k,t) if itfA(itoA(f)+i)==f and itiA(itoA(f)+i)==i and itfA(itoA(g)+j)==g and itiA(itoA(g)+j)==j else XdA(k,f,i,g,j,t)
def ttA(o: Nat) -> Real:
    return thA(o) if o<4 else 0 if o==4 else sum(thA(a) for a in range(4))
def wwA(o: Nat, a: Nat) -> Real:
    return real(1) if o==a or 4<o and a<4 else 0
@table(ndA(),11)
def tcA(d: Nat, s: Nat) -> Real:
    return wwA(dopA(d),s) if s<4 else wwA(dopA(d),4)+ttA(dopA(d))*exA(dfA(d))*(2*(real(dpA(d,0))+dpA(d,1)+dpA(d,2))+3) if s==4 else -ttA(dopA(d))*dpA(d,s-5)*(real(dpA(d,s-5))-1)/2 if s<8 else -2*ttA(dopA(d))*exA(dfA(d))**2
@table(ndA(),11,3)
def tlA(d: Nat, s: Nat, k: Nat) -> Nat:
    return dpA(d,k)-2 if s==5+k else dpA(d,k)+2 if s==8+k else dpA(d,k)
def IiA(d: Nat, s: Nat, e: Nat, r: Nat, f: Nat, w: Nat) -> Real:
    return sum(XgA(0,dfA(d),tlA(d,s,0),dfA(e),tlA(e,r,0),t)*sum(XgA(1,dfA(d),tlA(d,s,1),dfA(e),tlA(e,r,1),u)*sum(XgA(2,dfA(d),tlA(d,s,2),dfA(e),tlA(e,r,2),v)*RgA(hidA(f,t,u,v),f,w,t,u,v) for v in range(tlA(d,s,2)+tlA(e,r,2)+1)) for u in range(tlA(d,s,1)+tlA(e,r,1)+1)) for t in range(tlA(d,s,0)+tlA(e,r,0)+1))
@table(ndA(),ndA())
def GtA(d: Nat, e: Nat) -> Real:
    return sum(0 if tcA(d,s)==0 else tcA(d,s)*sum(0 if tcA(e,r)==0 else tcA(e,r)*IiA(d,s,e,r,fpA(dfA(d),dfA(e)),widA(min(s,4),min(r,4))) for r in range(11)) for s in range(11)) if e<=d else 0
def GmA(d: Nat, e: Nat) -> Real:
    return GtA(d,e) if e<=d else GtA(e,d)
assert all(0<exA(f) for f in range(nfA())) and all(0<=peA(a,i) for a in range(5) for i in range(pnA(a))) and pnA(4)==1 and peA(4,0)==0 and pcA(4,0)==1 and all(dfA(d)<nfA() for d in range(ndA()))
assert all(xaA(wxA(w,i,j))==waA(w) and xbA(wxA(w,i,j))==wbA(w) and xiA(wxA(w,i,j))==i and xjA(wxA(w,i,j))==j for w in range(15) for i in range(pnA(waA(w))) for j in range(pnA(wbA(w))))
assert all(widA(a,b)<15 and (waA(widA(a,b))==a and wbA(widA(a,b))==b or waA(widA(a,b))==b and wbA(widA(a,b))==a) for a in range(5) for b in range(5))
assert all(f1A(fpA(f,g))==f and f2A(fpA(f,g))==g or f1A(fpA(f,g))==g and f2A(fpA(f,g))==f for f in range(nfA()) for g in range(nfA()))
assert all(dbA(d)<ndA() and dopA(dbA(d))==4 and dfA(dbA(d))==dfA(d) and all(dpA(dbA(d),k)==dpA(d,k) for k in range(3)) for d in range(ndA()))
assert all(riA(j,t)<ndA() and dopA(riA(j,t))==roA(j) for j in range(2*nkA()) for t in range(rnA(j)))
@table(2*nkA(),ndA())
def GXA(j: Nat, p: Nat) -> Real:
    return sum(rxA(j,t)*GmA(riA(j,t),p) for t in range(rnA(j)))
@table(2*nkA(),2*nkA())
def CBA(j: Nat, i: Nat) -> Real:
    return sum(rxA(i,t)*GXA(j,dbA(riA(i,t))) for t in range(rnA(i)))
@table(4,nmA())
def vlA(a: Nat, i: Nat) -> Real:
    return sum(min(pcA(a,j)*exp(-peA(a,j)*mgA(i)**2),pcA(a,j)*exp(-peA(a,j)*mgA(i+1)**2)) for j in range(pnA(a)))/thA(a)
assert mgA(0)==0 and 0<=mgA(nmA()) and all(0<=mgA(i) and mgA(i)<mgA(i+1) for i in range(nmA()))
assert all(0<thA(a) and 0<=sum(pcA(a,j) if peA(a,j)==0 else min(0,pcA(a,j)*exp(-peA(a,j)*mgA(nmA())**2)) for j in range(pnA(a))) and all(cllA(a,t)<cLA(a) and loA(a)+t<nkA() and roA(loA(a)+t)==a for t in range(ncA(a))) and all(zxA(a,l,nmA())==0 and all(max(zxA(a,l,i)**2+zxA(a,l,i),zyA(a,l,i)**2+zyA(a,l,i))+max(mgA(i)*((zyA(a,l,i)-zxA(a,l,i))/(mgA(i+1)-mgA(i))),mgA(i+1)*((zyA(a,l,i)-zxA(a,l,i))/(mgA(i+1)-mgA(i))))<=real(l)*(real(l)+1)+2*min(mgA(i)**2*vlA(a,i),mgA(i+1)**2*vlA(a,i)) for i in range(nmA())) and all(zxA(a,l,i+1)<=zyA(a,l,i) or all(cidA(a,l,i)+m<ncA(a) and cllA(a,cidA(a,l,i)+m)==l and cmA(a,cidA(a,l,i)+m)==m and ciA(a,cidA(a,l,i)+m)==i+1 for m in range(2*l+1)) for i in range(nmA())) for l in range(cLA(a)+1)) and psd(ncA(a),lambda i,j: -CBA(loA(a)+i,loA(a)+j)-(real(1) if i==j else 0)) for a in range(4))

def nK() -> Nat: ...
def nF() -> Nat: ...
def nG() -> Nat: ...
def ka(i0: Nat) -> Real: ...
def kc(i0: Nat) -> Real: ...
def fb(i0: Nat) -> Real: ...
def fc(i0: Nat) -> Real: ...
def fg(i0: Nat) -> Real: ...
def fal(i0: Nat) -> Real: ...
def fm(i0: Nat) -> Real: ...
def fm0() -> Real: ...
def gam() -> Real: ...
assert 0<gam() and all(0<ka(j) and 0<kc(j) for j in range(nK()))
assert 0<nG() and fg(0)==0 and fg(nG())==0 and all(0<=fb(j)+fm0() for j in range(nF()))
def bgs(c: Real, a: Real, n: Nat, r: Real, s: Real, k: Nat) -> Real:
    return (c if k==0 else 0) if a==0 else qm_below_gaussian(c,a,n,r,s,k)
def PF(r: Real, s: Real, k: Nat) -> Real:
    return sum(bgs(fc(j),fb(j)+fm0(),4,r,s,k) for j in range(nF()))
assert all(1/1000000000<=PF(fg(i),fg(i+1),0)+sum(min(0,PF(fg(i),fg(i+1),k+1)) for k in range(4)) for i in range(nG()))
def PW(i: Nat, r: Real, s: Real, k: Nat) -> Real:
    return bgs(-real(1),fm(i),4,r,s,k)+sum(bgs(fc(j)*(fal(i)*exp(1/2)),fb(j)+fm(i)+fal(i)**2/2,4,r,s,k)+sum(bgs(-(fc(j)*kc(t)),fb(j)+fm(i)+ka(t),4,r,s,k) for t in range(nK())) for j in range(nF()))
assert all(0<=fm(i) and 0<=fg(i) and all(0<=fb(j)+fm(i)+fal(i)**2/2 and all(0<=fb(j)+fm(i)+ka(t) for t in range(nK())) for j in range(nF())) and 0<=PW(i,fg(i),fg(i+1),0)+sum(min(0,PW(i,fg(i),fg(i+1),k+1)) for k in range(4)) for i in range(nG()))
assert 0<=fm0()
@table(17)
def gm1(n: Nat) -> Real:
    return qm_overlap(1,0,n,0,0,0)
def gmo(n: Nat, a: Real) -> Real:
    return gm1(n)/sqrt(a)**(n+1)

def M0() -> Nat: ...
def nL0() -> Nat: ...
def nE0() -> Nat: ...
def nJ0() -> Nat: ...
def nRow0() -> Nat: ...
def nB0() -> Nat: ...
def nZ0() -> Nat: ...
def nT0() -> Nat: ...
def cn0(i0: Nat) -> Nat: ...
def pw0(i0: Nat, i1: Nat, i2: Nat) -> Nat: ...
def sh0(i0: Nat) -> Nat: ...
def lm0(i0: Nat) -> Nat: ...
def cl0(i0: Nat, i1: Nat) -> Nat: ...
def pl0(i0: Nat, i1: Nat) -> Nat: ...
def bn0(i0: Nat) -> Nat: ...
def bo0(i0: Nat) -> Nat: ...
def bP0(i0: Nat, i1: Nat) -> Nat: ...
def bQ0(i0: Nat, i1: Nat) -> Nat: ...
def rb0(i0: Nat) -> Nat: ...
def jid0(i0: Nat, i1: Nat, i2: Nat, i3: Nat) -> Nat: ...
def je0(i0: Nat) -> Nat: ...
def jp0(i0: Nat, i1: Nat) -> Nat: ...
def par0(i0: Nat, i1: Nat) -> Nat: ...
def zn0(i0: Nat) -> Nat: ...
def zo0(i0: Nat) -> Nat: ...
def zi0(i0: Nat, i1: Nat, i2: Nat) -> Nat: ...
def za0(i0: Nat, i1: Nat) -> Nat: ...
def zb0(i0: Nat, i1: Nat) -> Nat: ...
def ts0(i0: Nat) -> Nat: ...
def tn0(i0: Nat) -> Nat: ...
def Cn0(i0: Nat) -> Nat: ...
def Ci0(i0: Nat, i1: Nat) -> Nat: ...
def Dn0(i0: Nat) -> Nat: ...
def Di0(i0: Nat, i1: Nat) -> Nat: ...
def Wn0(i0: Nat) -> Nat: ...
def Ws0(i0: Nat) -> Nat: ...
def rL0(i0: Nat) -> Nat: ...
def ra0(i0: Nat) -> Nat: ...
def rc0(i0: Nat) -> Nat: ...
def ea0(i0: Nat) -> Real: ...
def co0(i0: Nat, i1: Nat) -> Real: ...
def ev0(i0: Nat) -> Real: ...
def rho0() -> Real: ...
def ye0() -> Real: ...
def zd0(i0: Nat, i1: Nat) -> Real: ...
def zs0(i0: Nat) -> Real: ...
def tr0(i0: Nat, i1: Nat) -> Real: ...
def cg0(i0: Nat, i1: Nat, i2: Nat, i3: Nat) -> Real: ...
def Cv0(i0: Nat, i1: Nat) -> Real: ...
def Dv0(i0: Nat, i1: Nat) -> Real: ...
def rs0(i0: Nat) -> Real: ...
def rw0(i0: Nat) -> Real: ...
def tri0(i: Nat, j: Nat) -> Nat:
    return max(i,j)*(max(i,j)+1)//2+min(i,j)
@table(4,nL0(),nZ0(),nZ0())
def Zh0(w: Nat, L: Nat, u: Nat, v: Nat) -> Real:
    return sum(sum(tr0(za0(L,u),ts0(za0(L,u))+i)*tr0(zb0(L,u),ts0(zb0(L,u))+j)*zd0(w,zo0(L)+tri0(zi0(L,ts0(za0(L,u))+i,ts0(zb0(L,u))+j),v)) for j in range(tn0(zb0(L,u)))) for i in range(tn0(za0(L,u)))) if u<zn0(L) and v<zn0(L) else 0
@table(4,nL0(),nZ0(),nZ0())
def Zt0(w: Nat, L: Nat, u: Nat, v: Nat) -> Real:
    return zs0(w)*sum(sum(tr0(za0(L,u),ts0(za0(L,u))+i)*tr0(zb0(L,u),ts0(zb0(L,u))+j)*Zh0(w,L,v,zi0(L,ts0(za0(L,u))+i,ts0(zb0(L,u))+j)) for j in range(tn0(zb0(L,u)))) for i in range(tn0(za0(L,u)))) if u<zn0(L) and v<=u else 0
assert all(all(psd(zn0(L),lambda u,v: Zt0(w,L,max(u,v),min(u,v))) for L in range(nL0())) for w in range(3))
@table(nT0(),nT0(),nT0(),nT0(),nL0()//2)
def An0(a: Nat, b: Nat, c: Nat, d: Nat, L: Nat) -> Real:
    return sum(cg0(L,a,b,m)*cg0(L,c,d,m) for m in range(2*L+1))
def Zk0(w: Nat, p: Nat, q: Nat, r: Nat, s: Nat, L: Nat) -> Real:
    return Zt0(w,L,max(zi0(L,sh0(p),sh0(q)),zi0(L,sh0(r),sh0(s))),min(zi0(L,sh0(p),sh0(q)),zi0(L,sh0(r),sh0(s))))*An0(lm0(p),lm0(q),lm0(r),lm0(s),L//2)
def Zr0(w: Nat, p: Nat, q: Nat, r: Nat, s: Nat, L: Nat) -> Real:
    return 0 if L==0 else (Zr0(w,p,q,r,s,L-1)+Zk0(w,p,q,r,s,L-1) if zi0(L-1,sh0(p),sh0(q))<zn0(L-1) and zi0(L-1,sh0(r),sh0(s))<zn0(L-1) else Zr0(w,p,q,r,s,L-1))
def Z0(w: Nat, p: Nat, q: Nat, r: Nat, s: Nat) -> Real:
    return Zr0(w,p,q,r,s,nL0()) if cl0(p,q)%8==cl0(r,s)%8 else 0
def Xx0(a: Nat, b: Nat, c: Nat, d: Nat) -> Real:
    return Z0(0,a,b,c,d)+(Z0(1,c,a,b,d)-Z0(2,c,a,b,d))-2*Z0(2,d,a,b,c)
def gg0(g: Nat) -> Real:
    return 0 if g==0 else gam()
@table(2)
def gc0(g: Nat) -> Real:
    return 1 if g==0 else 2*exp(-(gam()*rho0()))
def mB0(f: Nat, k: Nat, g: Nat) -> Real:
    return ev0(f)+fb(k)-gg0(g)/4
def mA0(e: Nat, f: Nat, k: Nat, g: Nat) -> Real:
    return mB0(e,k,g)-(fb(k)+gg0(g)/4)**2/mB0(f,k,g)
@table(nE0(),nE0(),nF(),2,nL0()-1)
def g10(e: Nat, f: Nat, k: Nat, g: Nat, n: Nat) -> Real:
    return gmo(n,mA0(e,f,k,g))
@table(nE0(),nF(),2,nL0()//2)
def g20(f: Nat, k: Nat, g: Nat, n: Nat) -> Real:
    return gmo(n,mB0(f,k,g))
@table(nE0(),nE0(),nL0()//2,nL0()//2,nF(),2)
def mo0(e: Nat, f: Nat, i: Nat, j: Nat, k: Nat, g: Nat) -> Real:
    return sum(choose(j,t)*((fb(k)+gg0(g)/4)/mB0(f,k,g))**t*(g10(e,f,k,g,i+t)*g20(f,k,g,j-t)) for t in range(j+1))
assert all(0<mB0(f,k,g) and 0<mA0(e,f,k,g) and all((i+j)%2==0 or mo0(e,f,i,j,k,g)==0 for i in range(nL0()//2) for j in range(nL0()//2)) for e in range(nE0()) for f in range(nE0()) for k in range(nF()) for g in range(2))
assert all(je0(u)<nE0() and all(jp0(u,k)<nL0()//2 for k in range(3)) for u in range(nJ0()))
@table(nJ0(),nJ0())
def J0(u: Nat, v: Nat) -> Real:
    return sum(fc(k)*sum(gc0(g)*(mo0(je0(u),je0(v),jp0(u,0),jp0(v,0),k,g)*mo0(je0(u),je0(v),jp0(u,1),jp0(v,1),k,g)*mo0(je0(u),je0(v),jp0(u,2),jp0(v,2),k,g)) for g in range(2)) for k in range(nF())) if (jp0(u,0)+jp0(v,0))%2==0 and (jp0(u,1)+jp0(v,1))%2==0 and (jp0(u,2)+jp0(v,2))%2==0 else 0
assert all(jid0(p,r,t,u)<nJ0() and ev0(je0(jid0(p,r,t,u)))==ea0(p)+ea0(r) and all(jp0(jid0(p,r,t,u),k)==pw0(p,t,k)+pw0(r,u,k) and jp0(jid0(p,r,t,u),k)%2==(par0(p,k)+par0(r,k))%2 for k in range(3)) for p in range(M0()) for r in range(M0()) for t in range(cn0(p)) for u in range(cn0(r)))
def G0(p: Nat, q: Nat, r: Nat, s: Nat) -> Real:
    return sum(co0(p,t)*sum(co0(r,u)*sum(co0(q,v)*sum(co0(s,w)*J0(jid0(p,r,t,u),jid0(q,s,v,w)) for w in range(cn0(s))) for v in range(cn0(q))) for u in range(cn0(r))) for t in range(cn0(p)))
assert all(cl0(p,q)==cl0(r,s) or (not ((par0(p,0)+par0(r,0)+par0(q,0)+par0(s,0))%2==0 and (par0(p,1)+par0(r,1)+par0(q,1)+par0(s,1))%2==0 and (par0(p,2)+par0(r,2)+par0(q,2)+par0(s,2))%2==0) and cl0(p,q)%8!=cl0(r,s)%8 and cl0(r,p)%8!=cl0(q,s)%8 and cl0(s,p)%8!=cl0(q,r)%8 and cl0(q,p)%8!=cl0(s,r)%8 and cl0(s,q)%8!=cl0(p,r)%8 and cl0(r,q)%8!=cl0(p,s)%8) for p in range(M0()) for q in range(M0()) for r in range(M0()) for s in range(M0()))
assert all(bP0(b,i)<M0() and bQ0(b,i)<M0() and cl0(bP0(b,i),bQ0(b,i))==b and pl0(bP0(b,i),bQ0(b,i))==i for b in range(8) for i in range(bn0(b)))
assert all(cl0(p,q)<8 and pl0(p,q)<bn0(cl0(p,q)) and bP0(cl0(p,q),pl0(p,q))==p and bQ0(cl0(p,q),pl0(p,q))==q for p in range(M0()) for q in range(M0()))
def Wz0(L: Nat, u: Nat, v: Nat) -> Real:
    return Zt0(3,L,max(u,v),min(u,v))
@table(nRow0(),nZ0())
def Wv0(x: Nat, t: Nat) -> Real:
    return rw0(x)*rw0(bo0(rb0(x))+Ws0(x)+t)*(Wz0(rL0(x),ra0(x),ra0(bo0(rb0(x))+Ws0(x)+t))+rs0(x)*Wz0(rL0(x),rc0(x),ra0(bo0(rb0(x))+Ws0(x)+t))) if t<Wn0(x) else 0
@table(nRow0(),nB0())
def Ta0(x: Nat, j: Nat) -> Real:
    return G0(bP0(rb0(x),j),bQ0(rb0(x),j),bP0(rb0(x),x-bo0(rb0(x))),bQ0(rb0(x),x-bo0(rb0(x)))) if j<bn0(rb0(x)) else 0
@table(nRow0(),nB0())
def Tb0(x: Nat, j: Nat) -> Real:
    return sum(Cv0(x,t)*Ta0(bo0(rb0(x))+j,Ci0(x,t)) for t in range(Cn0(x))) if j<bn0(rb0(x)) else 0
@table(nRow0(),nB0())
def Tc0(x: Nat, j: Nat) -> Real:
    return sum(Cv0(x,t)*Tb0(bo0(rb0(x))+j,Ci0(x,t)) for t in range(Cn0(x))) if j<bn0(rb0(x)) else 0
@table(nRow0())
def Tw0(x: Nat) -> Real:
    return 1/sqrt(Tc0(x,x-bo0(rb0(x))))
@table(nRow0())
def Tr0(x: Nat) -> Real:
    return 1.01*sum(0 if Ws0(x)==Ws0(bo0(rb0(x))+j) else abs(Tc0(x,j))*Tw0(bo0(rb0(x))+j) for j in range(bn0(rb0(x))))*Tw0(x)+ye0()/1000
def Ty0(b: Nat, i: Nat, j: Nat) -> Real:
    return (Tc0(bo0(b)+j,i)*(1+Tr0(bo0(b)+i)) if i==j else Tc0(bo0(b)+j,i)) if Ws0(bo0(b)+i)==Ws0(bo0(b)+j) else 0
def Tu0(b: Nat, i: Nat, j: Nat) -> Real:
    return Tw0(bo0(b)+i)*(Ty0(b,i,j)-Tc0(bo0(b)+j,i))*Tw0(bo0(b)+j)
@table(nRow0(),nB0())
def Td0(x: Nat, j: Nat) -> Real:
    return sum(Wv0(x,t)*Ty0(rb0(x),Ws0(x)+t,j) for t in range(Wn0(x))) if j<bn0(rb0(x)) and Ws0(x)==Ws0(bo0(rb0(x))+j) else 0
@table(nRow0(),nB0())
def Te0(x: Nat, j: Nat) -> Real:
    return 2*(Wv0(bo0(rb0(x))+j,x-bo0(rb0(x))-Ws0(bo0(rb0(x))+j)) if Ws0(bo0(rb0(x))+j)<=x-bo0(rb0(x)) and x-bo0(rb0(x))<Ws0(bo0(rb0(x))+j)+Wn0(bo0(rb0(x))+j) else 0)-(sum(Wv0(x,t)*Td0(bo0(rb0(x))+j,Ws0(x)+t) for t in range(Wn0(x))) if Ws0(bo0(rb0(x))+j)==Ws0(x) else 0) if j<bn0(rb0(x)) else 0
@table(nRow0(),nB0())
def Tf0(x: Nat, j: Nat) -> Real:
    return sum(Dv0(x,t)*Te0(bo0(rb0(x))+j,Di0(x,t)) for t in range(Dn0(x))) if j<bn0(rb0(x)) else 0
assert all(rb0(bo0(b)+i)==b and all(Ci0(bo0(b)+i,t)<bn0(b) for t in range(Cn0(bo0(b)+i))) and all(Di0(bo0(b)+i,t)<bn0(b) for t in range(Dn0(bo0(b)+i))) and all(Ws0(bo0(b)+i)+t<bn0(b) and Ws0(bo0(b)+(Ws0(bo0(b)+i)+t))==Ws0(bo0(b)+i) for t in range(Wn0(bo0(b)+i))) and all(sum(Dv0(bo0(b)+i,t) if Di0(bo0(b)+i,t)==j else 0 for t in range(Dn0(bo0(b)+i)))==sum(Cv0(bo0(b)+j,t) if Ci0(bo0(b)+j,t)==i else 0 for t in range(Cn0(bo0(b)+j))) for j in range(bn0(b))) for b in range(8) for i in range(bn0(b)))
assert all(all(0<Tw0(bo0(b)+i) and sum((abs(Tu0(b,i,j))+abs(Tu0(b,j,i)))/2 for j in range(bn0(b)))<=2*Tu0(b,i,i) for i in range(bn0(b))) and psd(bn0(b),lambda i,j: sum(Dv0(bo0(b)+j,t)*Tf0(bo0(b)+i,Di0(bo0(b)+j,t)) for t in range(Dn0(bo0(b)+j)))-(Xx0(bP0(b,i),bQ0(b,i),bP0(b,j),bQ0(b,j))+Xx0(bQ0(b,i),bP0(b,i),bQ0(b,j),bP0(b,j)))) for b in range(8))
assert all(0<ea0(p) for p in range(M0()))
@table(M0(),M0())
def So0(p: Nat, q: Nat) -> Real:
    return sum(co0(p,t)*prod(qm_overlap(ea0(p),0,pw0(p,t,k),ea0(q),0,pw0(q,u,k)) for k in range(3))*co0(q,u) for t in range(cn0(p)) for u in range(cn0(q)))
@table(M0(),M0())
def Sz0(p: Nat, q: Nat) -> Nat:
    return 0 if par0(p,0)==par0(q,0) and par0(p,1)==par0(q,1) and par0(p,2)==par0(q,2) else 1
assert all(Sz0(p,q)==0 or So0(p,q)==0 for p in range(M0()) for q in range(M0()))
@table(M0(),M0())
def Bo0(q: Nat, s: Nat) -> Real:
    return sum(So0(p,r)*(Z0(1,p,q,r,s)+3*Z0(2,p,q,r,s)-2*Z0(0,p,q,r,s)-2*Z0(0,q,p,s,r)+Z0(0,p,q,s,r)+Z0(0,q,p,r,s)) if Sz0(p,r)==0 else 0 for p in range(M0()) for r in range(M0()))
Co0=sum(Z0(0,p,q,r,s)*(4*So0(p,r)*So0(q,s)-2*So0(p,s)*So0(q,r)) if cl0(p,q)%8==cl0(r,s)%8 else 0 for p in range(M0()) for q in range(M0()) for r in range(M0()) for s in range(M0()))

# Left out here: 298 repetitive lines, which define M1, nL1, nE1, nJ1, nRow1, nB1, nZ1, nT1, cn1, pw1, sh1, lm1 and more.

def poA(i0: Nat) -> Nat: ...
def nrA() -> Nat: ...
def ngA() -> Nat: ...
def sqA(i0: Nat, i1: Nat) -> Real: ...
def swA(i0: Nat) -> Real: ...
def epsA(i0: Nat) -> Real: ...
def dltA(i0: Nat) -> Real: ...
def ugA(i0: Nat) -> Real: ...
def lbA() -> Real: ...
@table(2*nkA(),2*nkA())
def CCA(j: Nat, i: Nat) -> Real:
    return sum(rxA(i,t)*GXA(j,riA(i,t)) for t in range(rnA(i)))
@table(nkA(),2*nkA())
def GwA(j: Nat, m: Nat) -> Real:
    return CCA(m,nkA()+j)-sum(zzA(j,e)*CCA(m,e) for e in range(nkA()))
@table(nkA(),nkA())
def eeA(m: Nat, i: Nat) -> Real:
    return (real(1) if i==m else 0)-CBA(m,nkA()+i)
def MxA(i: Nat, j: Nat) -> Real:
    return ((real(1) if i-poA(3)==j-poA(3) else 0) if (poA(3)<=i and i<poA(3)+nrA()) and (poA(3)<=j and j<poA(3)+nrA()) else 0)-(Bo0(i-poA(0),j-poA(0)) if (poA(0)<=i and i<poA(0)+M0()) and (poA(0)<=j and j<poA(0)+M0()) else 0)-(Bo1(i-poA(1),j-poA(1)) if (poA(1)<=i and i<poA(1)+M1()) and (poA(1)<=j and j<poA(1)+M1()) else 0)-(Bo2(i-poA(2),j-poA(2)) if (poA(2)<=i and i<poA(2)+M2()) and (poA(2)<=j and j<poA(2)+M2()) else 0)
assert 0<etaA() and all(roA(nkA()+i)==5 for i in range(nkA()))
assert psd(nkA(),lambda i,j: 2*zzA(i,j)-CBA(nkA()+i,nkA()+j)-sum(eeA(loA(a)+m,i)*eeA(loA(a)+m,j) for a in range(4) for m in range(ncA(a)))-1/etaA()*(GwA(j,nkA()+i)-sum(zzA(i,d)*GwA(j,d) for d in range(nkA())))+MxA(i,j))
assert poA(3)+nrA()<=nkA() and all(roA(poA(3)+i)==4 for i in range(nrA()))
assert poA(0)+M0()<=nkA() and all(rnA(poA(0)+p)==cn0(p) and all(rxA(poA(0)+p,t)==co0(p,t) and dopA(riA(poA(0)+p,t))==4 and exA(dfA(riA(poA(0)+p,t)))==ea0(p) and ceA(dfA(riA(poA(0)+p,t)))==0 and all(dpA(riA(poA(0)+p,t),k)==pw0(p,t,k) for k in range(3)) for t in range(cn0(p))) for p in range(M0()))
assert poA(1)+M1()<=nkA() and all(rnA(poA(1)+p)==cn1(p) and all(rxA(poA(1)+p,t)==co1(p,t) and dopA(riA(poA(1)+p,t))==4 and exA(dfA(riA(poA(1)+p,t)))==ea1(p) and ceA(dfA(riA(poA(1)+p,t)))==1 and all(dpA(riA(poA(1)+p,t),k)==pw1(p,t,k) for k in range(3)) for t in range(cn1(p))) for p in range(M1()))
assert poA(2)+M2()<=nkA() and all(rnA(poA(2)+p)==cn2(p) and all(rxA(poA(2)+p,t)==co2(p,t) and dopA(riA(poA(2)+p,t))==4 and exA(dfA(riA(poA(2)+p,t)))==ea2(p) and ceA(dfA(riA(poA(2)+p,t)))==2 and all(dpA(riA(poA(2)+p,t),k)==pw2(p,t,k) for k in range(3)) for t in range(cn2(p))) for p in range(M2()))
assert 2*(rho0()+rho1())<=dsqA(0,1) and 2*(rho0()+rho2())<=dsqA(0,2) and 2*(rho1()+rho2())<=dsqA(1,2)
def kwA(j: Nat, s: Real) -> Real:
    return kc(j)*sqrt(1/ka(j))**3/sqrt(1/ka(j)+s)**3
def kkA(s: Real, d: Real) -> Real:
    return sum(kwA(j,s)*exp(-(1/(1/ka(j)+s))*d) for j in range(nK()))
def PUA(a: Nat, r: Real, s: Real, k: Nat) -> Real:
    return qm_below_poles(epsA(a)/8,-chg(a),4,r,s,k)+sum(qm_below_gaussian(sqA(a,t)*kwA(j,abs(swA(t))),1/(1/ka(j)+abs(swA(t))),4,r,s,k) for t in range(6) for j in range(nK()))+sum(qm_below_gaussian(-pcA(a,j),peA(a,j),4,r,s,k) for j in range(pnA(a)))
assert 0<ngA() and ugA(0)==0 and ugA(ngA())==0 and sum(thA(a)+epsA(a) for a in range(4))<=1
assert all(0<epsA(a)/8 and all(-dltA(a)<=PUA(a,ugA(i),ugA(i+1),0)+sum(min(0,PUA(a,ugA(i),ugA(i+1),k+1)) for k in range(4)) for i in range(ngA())) for a in range(4))
levA=-sum(dltA(a) for a in range(4))-etaA()
selfA=sum(sqA(a,t)*kkA(abs(swA(t))+abs(swA(u)),dsqA(a,b))*sqA(b,u) for a in range(4) for t in range(6) for b in range(4) for u in range(6))
assert lbA()<=show(repA-selfA/2-21*kkA(0,0)/2-Co0-Co1-Co2+21*levA-2*sum(CBA(poA(3)+i,poA(3)+i) for i in range(nrA())))

def nfB() -> Nat: ...
def nfpB() -> Nat: ...
def nxB() -> Nat: ...
def nhB() -> Nat: ...
def niB() -> Nat: ...
def ndB() -> Nat: ...
def nbB() -> Nat: ...
def nkB() -> Nat: ...
def nmB() -> Nat: ...
def ceB(i0: Nat) -> Nat: ...
def pnB(i0: Nat) -> Nat: ...
def xaB(i0: Nat) -> Nat: ...
def xbB(i0: Nat) -> Nat: ...
def xiB(i0: Nat) -> Nat: ...
def xjB(i0: Nat) -> Nat: ...
def waB(i0: Nat) -> Nat: ...
def wbB(i0: Nat) -> Nat: ...
def woB(i0: Nat) -> Nat: ...
def widB(i0: Nat, i1: Nat) -> Nat: ...
def fpB(i0: Nat, i1: Nat) -> Nat: ...
def f1B(i0: Nat) -> Nat: ...
def f2B(i0: Nat) -> Nat: ...
def hbaseB(i0: Nat) -> Nat: ...
def hLB(i0: Nat) -> Nat: ...
def hrelB(i0: Nat, i1: Nat, i2: Nat, i3: Nat) -> Nat: ...
def hfB(i0: Nat) -> Nat: ...
def htB(i0: Nat, i1: Nat) -> Nat: ...
def hokB(i0: Nat, i1: Nat) -> Nat: ...
def itfB(i0: Nat) -> Nat: ...
def itiB(i0: Nat) -> Nat: ...
def itoB(i0: Nat) -> Nat: ...
def dopB(i0: Nat) -> Nat: ...
def dfB(i0: Nat) -> Nat: ...
def dpB(i0: Nat, i1: Nat) -> Nat: ...
def dbB(i0: Nat) -> Nat: ...
def rnB(i0: Nat) -> Nat: ...
def riB(i0: Nat, i1: Nat) -> Nat: ...
def roB(i0: Nat) -> Nat: ...
def ncB(i0: Nat) -> Nat: ...
def loB(i0: Nat) -> Nat: ...
def cLB(i0: Nat) -> Nat: ...
def cllB(i0: Nat, i1: Nat) -> Nat: ...
def cmB(i0: Nat, i1: Nat) -> Nat: ...
def ciB(i0: Nat, i1: Nat) -> Nat: ...
def cidB(i0: Nat, i1: Nat, i2: Nat) -> Nat: ...
def exB(i0: Nat) -> Real: ...
def peB(i0: Nat, i1: Nat) -> Real: ...
def pcB(i0: Nat, i1: Nat) -> Real: ...
def thB(i0: Nat) -> Real: ...
def rxB(i0: Nat, i1: Nat) -> Real: ...
def zzB(i0: Nat, i1: Nat) -> Real: ...
def etaB() -> Real: ...
def mgB(i0: Nat) -> Real: ...
def zxB(i0: Nat, i1: Nat, i2: Nat) -> Real: ...
def zyB(i0: Nat, i1: Nat, i2: Nat) -> Real: ...
def hidB(f: Nat, t: Nat, u: Nat, v: Nat) -> Nat:
    return hbaseB(f)+hrelB(hLB(f),t,u,v)
@table(nxB())
def xqB(x: Nat) -> Real:
    return peB(xaB(x),xiB(x))+peB(xbB(x),xjB(x))
@table(nxB(),3)
def xQB(x: Nat, k: Nat) -> Real:
    return (peB(xaB(x),xiB(x))*geoB(xaB(x),k)+peB(xbB(x),xjB(x))*geoB(xbB(x),k))/(1 if xqB(x)==0 else xqB(x))
@table(nxB())
def xcB(x: Nat) -> Real:
    return pcB(xaB(x),xiB(x))*pcB(xbB(x),xjB(x))*exp(-(peB(xaB(x),xiB(x))*peB(xbB(x),xjB(x))/(1 if xqB(x)==0 else xqB(x)))*dsqB(xaB(x),xbB(x)))
@table(nfpB())
def fqB(f: Nat) -> Real:
    return exB(f1B(f))+exB(f2B(f))
@table(nfpB(),3)
def fQB(f: Nat, k: Nat) -> Real:
    return (exB(f1B(f))*geoB(ceB(f1B(f)),k)+exB(f2B(f))*geoB(ceB(f2B(f)),k))/fqB(f)
@table(nfpB(),nxB())
def alB(f: Nat, x: Nat) -> Real:
    return fqB(f)*xqB(x)/(fqB(f)+xqB(x))
@table(nfpB(),nxB())
def EtB(f: Nat, x: Nat) -> Real:
    return xcB(x)*sqrt(pi/(fqB(f)+xqB(x)))**3*exp(-alB(f,x)*((fQB(f,0)-xQB(x,0))**2+(fQB(f,1)-xQB(x,1))**2+(fQB(f,2)-xQB(x,2))**2))
def gyB(t: Nat, m: Real, y: Real, d: Real) -> Real:
    return y*y+m if t==2 else y*(y*y+3*m) if t==3 else qm_gauss_derivative(t,-m/2,d)
def gzB(t: Nat, m: Real, d: Real) -> Real:
    return m*d if t==1 else gyB(t,m,m*d,d)
def gdB(f: Nat, x: Nat, k: Nat, t: Nat, a: Real, e: Real) -> Real:
    return e if t==0 else gzB(t,a,fQB(f,k)-xQB(x,k))*e
def RxB(f: Nat, x: Nat, t: Nat, u: Nat, v: Nat, b: Real) -> Real:
    a=-(b+b)
    return gdB(f,x,0,t,a,gdB(f,x,1,u,a,gdB(f,x,2,v,a,EtB(f,x))))
def wxB(w: Nat, i: Nat, j: Nat) -> Nat:
    return woB(w)+i*pnB(wbB(w))+j
def RdB(f: Nat, w: Nat, t: Nat, u: Nat, v: Nat) -> Real:
    return sum(RxB(f,wxB(w,i,j),t,u,v,alB(f,wxB(w,i,j))) for i in range(pnB(waB(w))) for j in range(pnB(wbB(w))))
@table(nhB(),15)
def RtB(h: Nat, w: Nat) -> Real:
    return RdB(hfB(h),w,htB(h,0),htB(h,1),htB(h,2)) if hokB(h,w)==1 else 0
def RgB(h: Nat, f: Nat, w: Nat, t: Nat, u: Nat, v: Nat) -> Real:
    return RtB(h,w) if hokB(h,w)==1 and hfB(h)==f and htB(h,0)==t and htB(h,1)==u and htB(h,2)==v else RdB(f,w,t,u,v)
def XdB(k: Nat, f: Nat, i: Nat, g: Nat, j: Nat, t: Nat) -> Real:
    return qm_product(exB(f),geoB(ceB(f),k),i,exB(g),geoB(ceB(g),k),j,t)
@table(niB(),niB(),3,14)
def XtB(m: Nat, n: Nat, k: Nat, t: Nat) -> Real:
    return 0 if itiB(m)+itiB(n)<t else (XdB(k,itfB(m),itiB(m),itfB(n),itiB(n),t) if m==0 else ((0 if t==0 else 1/(2*(exB(itfB(m))+exB(itfB(n))))*XtB(m-1,n,k,t-1))+exB(itfB(n))*(geoB(ceB(itfB(n)),k)-geoB(ceB(itfB(m)),k))/(exB(itfB(m))+exB(itfB(n)))*XtB(m-1,n,k,t)+(real(t)+1)*XtB(m-1,n,k,t+1) if itfB(m-1)==itfB(m) and itiB(m)==itiB(m-1)+1 else XdB(k,itfB(m),itiB(m),itfB(n),itiB(n),t)))
def XgB(k: Nat, f: Nat, i: Nat, g: Nat, j: Nat, t: Nat) -> Real:
    return XtB(itoB(f)+i,itoB(g)+j,k,t) if itfB(itoB(f)+i)==f and itiB(itoB(f)+i)==i and itfB(itoB(g)+j)==g and itiB(itoB(g)+j)==j else XdB(k,f,i,g,j,t)
def ttB(o: Nat) -> Real:
    return thB(o) if o<4 else 0 if o==4 else sum(thB(a) for a in range(4))
def wwB(o: Nat, a: Nat) -> Real:
    return real(1) if o==a or 4<o and a<4 else 0
@table(ndB(),11)
def tcB(d: Nat, s: Nat) -> Real:
    return wwB(dopB(d),s) if s<4 else wwB(dopB(d),4)+ttB(dopB(d))*exB(dfB(d))*(2*(real(dpB(d,0))+dpB(d,1)+dpB(d,2))+3) if s==4 else -ttB(dopB(d))*dpB(d,s-5)*(real(dpB(d,s-5))-1)/2 if s<8 else -2*ttB(dopB(d))*exB(dfB(d))**2
@table(ndB(),11,3)
def tlB(d: Nat, s: Nat, k: Nat) -> Nat:
    return dpB(d,k)-2 if s==5+k else dpB(d,k)+2 if s==8+k else dpB(d,k)
def IiB(d: Nat, s: Nat, e: Nat, r: Nat, f: Nat, w: Nat) -> Real:
    return sum(XgB(0,dfB(d),tlB(d,s,0),dfB(e),tlB(e,r,0),t)*sum(XgB(1,dfB(d),tlB(d,s,1),dfB(e),tlB(e,r,1),u)*sum(XgB(2,dfB(d),tlB(d,s,2),dfB(e),tlB(e,r,2),v)*RgB(hidB(f,t,u,v),f,w,t,u,v) for v in range(tlB(d,s,2)+tlB(e,r,2)+1)) for u in range(tlB(d,s,1)+tlB(e,r,1)+1)) for t in range(tlB(d,s,0)+tlB(e,r,0)+1))
@table(ndB(),ndB())
def GtB(d: Nat, e: Nat) -> Real:
    return sum(0 if tcB(d,s)==0 else tcB(d,s)*sum(0 if tcB(e,r)==0 else tcB(e,r)*IiB(d,s,e,r,fpB(dfB(d),dfB(e)),widB(min(s,4),min(r,4))) for r in range(11)) for s in range(11)) if e<=d else 0
def GmB(d: Nat, e: Nat) -> Real:
    return GtB(d,e) if e<=d else GtB(e,d)
assert all(0<exB(f) for f in range(nfB())) and all(0<=peB(a,i) for a in range(5) for i in range(pnB(a))) and pnB(4)==1 and peB(4,0)==0 and pcB(4,0)==1 and all(dfB(d)<nfB() for d in range(ndB()))
assert all(xaB(wxB(w,i,j))==waB(w) and xbB(wxB(w,i,j))==wbB(w) and xiB(wxB(w,i,j))==i and xjB(wxB(w,i,j))==j for w in range(15) for i in range(pnB(waB(w))) for j in range(pnB(wbB(w))))
assert all(widB(a,b)<15 and (waB(widB(a,b))==a and wbB(widB(a,b))==b or waB(widB(a,b))==b and wbB(widB(a,b))==a) for a in range(5) for b in range(5))
assert all(f1B(fpB(f,g))==f and f2B(fpB(f,g))==g or f1B(fpB(f,g))==g and f2B(fpB(f,g))==f for f in range(nfB()) for g in range(nfB()))
assert all(dbB(d)<ndB() and dopB(dbB(d))==4 and dfB(dbB(d))==dfB(d) and all(dpB(dbB(d),k)==dpB(d,k) for k in range(3)) for d in range(ndB()))
assert all(riB(j,t)<ndB() and dopB(riB(j,t))==roB(j) for j in range(2*nkB()) for t in range(rnB(j)))
@table(2*nkB(),ndB())
def GXB(j: Nat, p: Nat) -> Real:
    return sum(rxB(j,t)*GmB(riB(j,t),p) for t in range(rnB(j)))
@table(2*nkB(),2*nkB())
def CBB(j: Nat, i: Nat) -> Real:
    return sum(rxB(i,t)*GXB(j,dbB(riB(i,t))) for t in range(rnB(i)))
@table(4,nmB())
def vlB(a: Nat, i: Nat) -> Real:
    return sum(min(pcB(a,j)*exp(-peB(a,j)*mgB(i)**2),pcB(a,j)*exp(-peB(a,j)*mgB(i+1)**2)) for j in range(pnB(a)))/thB(a)
assert mgB(0)==0 and 0<=mgB(nmB()) and all(0<=mgB(i) and mgB(i)<mgB(i+1) for i in range(nmB()))
assert all(0<thB(a) and 0<=sum(pcB(a,j) if peB(a,j)==0 else min(0,pcB(a,j)*exp(-peB(a,j)*mgB(nmB())**2)) for j in range(pnB(a))) and all(cllB(a,t)<cLB(a) and loB(a)+t<nkB() and roB(loB(a)+t)==a for t in range(ncB(a))) and all(zxB(a,l,nmB())==0 and all(max(zxB(a,l,i)**2+zxB(a,l,i),zyB(a,l,i)**2+zyB(a,l,i))+max(mgB(i)*((zyB(a,l,i)-zxB(a,l,i))/(mgB(i+1)-mgB(i))),mgB(i+1)*((zyB(a,l,i)-zxB(a,l,i))/(mgB(i+1)-mgB(i))))<=real(l)*(real(l)+1)+2*min(mgB(i)**2*vlB(a,i),mgB(i+1)**2*vlB(a,i)) for i in range(nmB())) and all(zxB(a,l,i+1)<=zyB(a,l,i) or all(cidB(a,l,i)+m<ncB(a) and cllB(a,cidB(a,l,i)+m)==l and cmB(a,cidB(a,l,i)+m)==m and ciB(a,cidB(a,l,i)+m)==i+1 for m in range(2*l+1)) for i in range(nmB())) for l in range(cLB(a)+1)) and psd(ncB(a),lambda i,j: -CBB(loB(a)+i,loB(a)+j)-(real(1) if i==j else 0)) for a in range(4))

def poB(i0: Nat) -> Nat: ...
def nrB() -> Nat: ...
def ngB() -> Nat: ...
def sqB(i0: Nat, i1: Nat) -> Real: ...
def swB(i0: Nat) -> Real: ...
def epsB(i0: Nat) -> Real: ...
def dltB(i0: Nat) -> Real: ...
def ugB(i0: Nat) -> Real: ...
def lbB() -> Real: ...
@table(2*nkB(),2*nkB())
def CCB(j: Nat, i: Nat) -> Real:
    return sum(rxB(i,t)*GXB(j,riB(i,t)) for t in range(rnB(i)))
@table(nkB(),2*nkB())
def GwB(j: Nat, m: Nat) -> Real:
    return CCB(m,nkB()+j)-sum(zzB(j,e)*CCB(m,e) for e in range(nkB()))
@table(nkB(),nkB())
def eeB(m: Nat, i: Nat) -> Real:
    return (real(1) if i==m else 0)-CBB(m,nkB()+i)
def MxB(i: Nat, j: Nat) -> Real:
    return ((real(1) if i-poB(3)==j-poB(3) else 0) if (poB(3)<=i and i<poB(3)+nrB()) and (poB(3)<=j and j<poB(3)+nrB()) else 0)-(Bo0(i-poB(0),j-poB(0)) if (poB(0)<=i and i<poB(0)+M0()) and (poB(0)<=j and j<poB(0)+M0()) else 0)-(Bo1(i-poB(1),j-poB(1)) if (poB(1)<=i and i<poB(1)+M1()) and (poB(1)<=j and j<poB(1)+M1()) else 0)-(Bo2(i-poB(2),j-poB(2)) if (poB(2)<=i and i<poB(2)+M2()) and (poB(2)<=j and j<poB(2)+M2()) else 0)
assert 0<etaB() and all(roB(nkB()+i)==5 for i in range(nkB()))
assert psd(nkB(),lambda i,j: 2*zzB(i,j)-CBB(nkB()+i,nkB()+j)-sum(eeB(loB(a)+m,i)*eeB(loB(a)+m,j) for a in range(4) for m in range(ncB(a)))-1/etaB()*(GwB(j,nkB()+i)-sum(zzB(i,d)*GwB(j,d) for d in range(nkB())))+MxB(i,j))
assert poB(3)+nrB()<=nkB() and all(roB(poB(3)+i)==4 for i in range(nrB()))
assert poB(0)+M0()<=nkB() and all(rnB(poB(0)+p)==cn0(p) and all(rxB(poB(0)+p,t)==co0(p,t) and dopB(riB(poB(0)+p,t))==4 and exB(dfB(riB(poB(0)+p,t)))==ea0(p) and ceB(dfB(riB(poB(0)+p,t)))==0 and all(dpB(riB(poB(0)+p,t),k)==pw0(p,t,k) for k in range(3)) for t in range(cn0(p))) for p in range(M0()))
assert poB(1)+M1()<=nkB() and all(rnB(poB(1)+p)==cn1(p) and all(rxB(poB(1)+p,t)==co1(p,t) and dopB(riB(poB(1)+p,t))==4 and exB(dfB(riB(poB(1)+p,t)))==ea1(p) and ceB(dfB(riB(poB(1)+p,t)))==1 and all(dpB(riB(poB(1)+p,t),k)==pw1(p,t,k) for k in range(3)) for t in range(cn1(p))) for p in range(M1()))
assert poB(2)+M2()<=nkB() and all(rnB(poB(2)+p)==cn2(p) and all(rxB(poB(2)+p,t)==co2(p,t) and dopB(riB(poB(2)+p,t))==4 and exB(dfB(riB(poB(2)+p,t)))==ea2(p) and ceB(dfB(riB(poB(2)+p,t)))==2 and all(dpB(riB(poB(2)+p,t),k)==pw2(p,t,k) for k in range(3)) for t in range(cn2(p))) for p in range(M2()))
assert 2*(rho0()+rho1())<=dsqB(0,1) and 2*(rho0()+rho2())<=dsqB(0,2) and 2*(rho1()+rho2())<=dsqB(1,2)
def kwB(j: Nat, s: Real) -> Real:
    return kc(j)*sqrt(1/ka(j))**3/sqrt(1/ka(j)+s)**3
def kkB(s: Real, d: Real) -> Real:
    return sum(kwB(j,s)*exp(-(1/(1/ka(j)+s))*d) for j in range(nK()))
def PUB(a: Nat, r: Real, s: Real, k: Nat) -> Real:
    return qm_below_poles(epsB(a)/8,-chg(a),4,r,s,k)+sum(qm_below_gaussian(sqB(a,t)*kwB(j,abs(swB(t))),1/(1/ka(j)+abs(swB(t))),4,r,s,k) for t in range(6) for j in range(nK()))+sum(qm_below_gaussian(-pcB(a,j),peB(a,j),4,r,s,k) for j in range(pnB(a)))
assert 0<ngB() and ugB(0)==0 and ugB(ngB())==0 and sum(thB(a)+epsB(a) for a in range(4))<=1
assert all(0<epsB(a)/8 and all(-dltB(a)<=PUB(a,ugB(i),ugB(i+1),0)+sum(min(0,PUB(a,ugB(i),ugB(i+1),k+1)) for k in range(4)) for i in range(ngB())) for a in range(4))
levB=-sum(dltB(a) for a in range(4))-etaB()
selfB=sum(sqB(a,t)*kkB(abs(swB(t))+abs(swB(u)),dsqB(a,b))*sqB(b,u) for a in range(4) for t in range(6) for b in range(4) for u in range(6))
assert lbB()<=show(repB-selfB/2-21*kkB(0,0)/2-Co0-Co1-Co2+21*levB-2*sum(CBB(poB(3)+i,poB(3)+i) for i in range(nrB())))

def unA() -> Nat: ...
def umA() -> Nat: ...
def uHA() -> Nat: ...
def uFA() -> Nat: ...
def uDA() -> Nat: ...
def ulA(i0: Nat, i1: Nat) -> Nat: ...
def ucA(i0: Nat) -> Nat: ...
def u1A(i0: Nat) -> Nat: ...
def u2A(i0: Nat) -> Nat: ...
def utA(i0: Nat, i1: Nat) -> Nat: ...
def ufpA(i0: Nat) -> Nat: ...
def uhA(i0: Nat, i1: Nat, i2: Nat, i3: Nat) -> Nat: ...
def uhfA(i0: Nat) -> Nat: ...
def uhtA(i0: Nat, i1: Nat) -> Nat: ...
def uxA(i0: Nat) -> Nat: ...
def uLA(i0: Nat) -> Nat: ...
def uIA(i0: Nat) -> Nat: ...
def uJA(i0: Nat) -> Nat: ...
def uAA(i0: Nat) -> Nat: ...
def uBA(i0: Nat) -> Nat: ...
def ueA(i0: Nat) -> Real: ...
def uCA(i0: Nat, i1: Nat) -> Real: ...
def uTA(i0: Nat) -> Real: ...
@table(unA(),3)
def uXA(p: Nat, k: Nat) -> Real:
    return geoA(ucA(p),k)
@table(uFA())
def upA(f: Nat) -> Real:
    return ueA(u1A(uxA(f)))+ueA(u2A(uxA(f)))
@table(uFA(),3)
def uPA(f: Nat, k: Nat) -> Real:
    return (ueA(u1A(uxA(f)))*uXA(u1A(uxA(f)),k)+ueA(u2A(uxA(f)))*uXA(u2A(uxA(f)),k))/upA(f)
def uqA(p: Nat, q: Nat, k: Nat, t: Nat) -> Real:
    return qm_product(ueA(p),uXA(p,k),ulA(p,k),ueA(q),uXA(q,k),ulA(q,k),t)
@table(unA()*(unA()+1)//2,3,7)
def uEA(x: Nat, k: Nat, t: Nat) -> Real:
    return uqA(u1A(x),u2A(x),k,t)
def uoA(p: Nat, q: Nat, k: Nat) -> Real:
    return qm_overlap(ueA(p),uXA(p,k),ulA(p,k),ueA(q),uXA(q,k),ulA(q,k))
@table(unA(),unA())
def uSA(p: Nat, q: Nat) -> Real:
    return prod(uoA(p,q,k) for k in range(3))
@table(umA(),umA())
def uWA(i: Nat, j: Nat) -> Real:
    return sum(uCA(j,p)*sum(uSA(p,q)*uCA(i,q) for q in range(unA())) for p in range(unA()))-sum(uWA(k,j)*uWA(k,i)/uWA(k,k) for k in range(i))
@table(umA(),unA())
def uUA(i: Nat, p: Nat) -> Real:
    return (uCA(i,p)-sum(uWA(k,i)/sqrt(uWA(k,k))*uUA(k,p) for k in range(i)))/sqrt(uWA(i,i))
def udA(p: Nat, q: Nat, a: Nat, k: Nat) -> Real:
    return (ueA(p)*uXA(p,k)+ueA(q)*uXA(q,k))/(ueA(p)+ueA(q))-geoA(a,k)
@table(unA(),unA())
def ukA(p: Nat, q: Nat) -> Real:
    return sum(prod(qm_slopes(ueA(p),uXA(p,j),ulA(p,j),ueA(q),uXA(q,j),ulA(q,j)) if j==k else uoA(p,q,j) for j in range(3))/2 for k in range(3))+sum(-chg(a)*(2*pi/(ueA(p)+ueA(q))*sum(uqA(p,q,0,t)*sum(uqA(p,q,1,u)*sum(uqA(p,q,2,v)*qm_hermite_coulomb(ueA(p)+ueA(q),t,u,v,udA(p,q,a,0),udA(p,q,a,1),udA(p,q,a,2)) for v in range(ulA(p,2)+ulA(q,2)+1)) for u in range(ulA(p,1)+ulA(q,1)+1)) for t in range(ulA(p,0)+ulA(q,0)+1))) for a in range(4))
@table(umA(),umA())
def uKA(i: Nat, j: Nat) -> Real:
    return sum(uUA(i,p)*ukA(p,q)*uUA(j,q) for p in range(unA()) for q in range(unA()))
def uDDA(p: Nat, q: Nat, r: Nat, s: Nat) -> Real:
    return real(1 if p==r and q==s else 0)-real(1 if p==s and q==r else 0)
assert all(0<ueA(p) for p in range(unA())) and all(0<uWA(i,i) for i in range(umA())) and umA()<=unA() and 0<uDA()
assert all(0<upA(uhfA(h)) and uhtA(h,0)+uhtA(h,1)+uhtA(h,2)<=uLA(uhfA(h)) for h in range(uHA()))
assert all((u1A(utA(p,q))==p and u2A(utA(p,q))==q or u1A(utA(p,q))==q and u2A(utA(p,q))==p) and utA(p,q)<unA()*(unA()+1)//2 for p in range(unA()) for q in range(unA()))
assert all(0<ueA(u1A(x))+ueA(u2A(x)) and (ueA(u1A(uxA(ufpA(x))))==ueA(u1A(x)) and ueA(u2A(uxA(ufpA(x))))==ueA(u2A(x)) and ucA(u1A(uxA(ufpA(x))))==ucA(u1A(x)) and ucA(u2A(uxA(ufpA(x))))==ucA(u2A(x))) and all(uhA(ufpA(x),t,u,v)<uHA() and uhfA(uhA(ufpA(x),t,u,v))==ufpA(x) and uhtA(uhA(ufpA(x),t,u,v),0)==t and uhtA(uhA(ufpA(x),t,u,v),1)==u and uhtA(uhA(ufpA(x),t,u,v),2)==v for t in range(ulA(u1A(x),0)+ulA(u2A(x),0)+1) for u in range(ulA(u1A(x),1)+ulA(u2A(x),1)+1) for v in range(ulA(u1A(x),2)+ulA(u2A(x),2)+1)) for x in range(unA()*(unA()+1)//2))
assert all(uIA(x)<21 and uJA(x)<21 and 21<=uAA(x) and 21<=uBA(x) and uAA(x)<2*umA() and uBA(x)<2*umA() and uAA(x)%2==uIA(x)%2 and uBA(x)%2==uJA(x)%2 for x in range(uDA()))
def uTotA(e: Real) -> Real:
    @table(uFA(),uFA(),9)
    def Bt(f: Nat, g: Nat, n: Nat) -> Real:
        return (-2*(upA(f)*upA(g)/(upA(f)+upA(g))))**n*boys(n,upA(f)*upA(g)/(upA(f)+upA(g))*((uPA(f,0)-uPA(g,0))**2+(uPA(f,1)-uPA(g,1))**2+(uPA(f,2)-uPA(g,2))**2)) if g<=f and n<=uLA(f)+uLA(g) else 0
    @table(uFA(),uFA())
    def Pt(f: Nat, g: Nat) -> Real:
        return 2*pi**2*sqrt(pi/(upA(f)+upA(g)))/(upA(f)*upA(g))
    def cf(h: Nat, g: Nat, k: Nat, n: Nat) -> Real:
        return qm_gauss_coefficient(uhtA(h,k)+uhtA(g,k),n,uPA(uhfA(h),k)-uPA(uhfA(g),k))
    @table(uHA(),uHA())
    def Jt(h: Nat, g: Nat) -> Real:
        return Pt(uhfA(h),uhfA(g))*((-real(1))**(uhtA(g,0)+uhtA(g,1)+uhtA(g,2))*sum(cf(h,g,0,i)*sum(cf(h,g,1,j)*sum(cf(h,g,2,k)*Bt(uhfA(h),uhfA(g),i+j+k) for k in range(uhtA(h,2)+uhtA(g,2)+1)) for j in range(uhtA(h,1)+uhtA(g,1)+1)) for i in range(uhtA(h,0)+uhtA(g,0)+1))) if uhfA(g)<=uhfA(h) else 0
    def Jf(h: Nat, g: Nat) -> Real:
        return Jt(h,g) if uhfA(g)<=uhfA(h) else Jt(g,h)
    @table(uHA(),unA()*(unA()+1)//2)
    def Ka1(g: Nat, x: Nat) -> Real:
        return sum(uEA(x,0,t)*sum(uEA(x,1,u)*sum(uEA(x,2,v)*Jf(uhA(ufpA(x),t,u,v),g) for v in range(ulA(u1A(x),2)+ulA(u2A(x),2)+1)) for u in range(ulA(u1A(x),1)+ulA(u2A(x),1)+1)) for t in range(ulA(u1A(x),0)+ulA(u2A(x),0)+1))
    @table(uHA(),umA(),unA())
    def Ka2(g: Nat, i: Nat, q: Nat) -> Real:
        return sum(uUA(i,p)*Ka1(g,utA(p,q)) for p in range(unA()))
    @table(uHA(),umA()*(umA()+1)//2)
    def Ka3(g: Nat, x: Nat) -> Real:
        return sum(uUA(u2A(x),q)*Ka2(g,u1A(x),q) for q in range(unA()))
    @table(umA()*(umA()+1)//2,unA()*(unA()+1)//2)
    def Kb1(g: Nat, x: Nat) -> Real:
        return sum(uEA(x,0,t)*sum(uEA(x,1,u)*sum(uEA(x,2,v)*Ka3(uhA(ufpA(x),t,u,v),g) for v in range(ulA(u1A(x),2)+ulA(u2A(x),2)+1)) for u in range(ulA(u1A(x),1)+ulA(u2A(x),1)+1)) for t in range(ulA(u1A(x),0)+ulA(u2A(x),0)+1))
    @table(umA()*(umA()+1)//2,umA(),unA())
    def Kb2(g: Nat, i: Nat, q: Nat) -> Real:
        return sum(uUA(i,p)*Kb1(g,utA(p,q)) for p in range(unA()))
    @table(umA()*(umA()+1)//2,umA()*(umA()+1)//2)
    def Kb3(g: Nat, x: Nat) -> Real:
        return sum(uUA(u2A(x),q)*Kb2(g,u1A(x),q) for q in range(unA()))
    def hh(p: Nat, q: Nat) -> Real:
        return uKA(p//2,q//2) if p%2==q%2 else 0
    def gs(p: Nat, q: Nat, r: Nat, s: Nat) -> Real:
        return Kb3(utA(p//2,q//2),utA(r//2,s//2)) if p%2==q%2 and r%2==s%2 else 0
    def G(x: Nat, z: Nat, y: Nat, w: Nat) -> Real:
        return gs(x,y,z,w)-gs(x,w,z,y)-gs(z,y,x,w)+gs(z,w,x,y)
    E=e+sum(hh(p,p) for p in range(21))+sum(gs(p,p,r,r)-gs(p,r,r,p) for p in range(21) for r in range(21))/2
    @table(2*umA(),2*umA())
    def F(x: Nat, y: Nat) -> Real:
        return hh(x,y)+sum(G(x,p,y,p) for p in range(21))/2
    def el(i: Nat, j: Nat, a: Nat, b: Nat, k: Nat, l: Nat, c: Nat, d: Nat) -> Real:
        return uDDA(i,j,k,l)*uDDA(a,b,c,d)*E+(uDDA(i,j,k,l)*((F(a,c) if b==d else 0)-(F(a,d) if b==c else 0)-(F(b,c) if a==d else 0)+(F(b,d) if a==c else 0))-uDDA(a,b,c,d)*((F(k,i) if l==j else 0)-(F(k,j) if l==i else 0)-(F(l,i) if k==j else 0)+(F(l,j) if k==i else 0)))+(uDDA(i,j,k,l)*G(a,b,c,d)+uDDA(a,b,c,d)*G(k,l,i,j)-((((G(a,k,c,i) if l==j else 0)-(G(a,k,c,j) if l==i else 0)-(G(a,l,c,i) if k==j else 0)+(G(a,l,c,j) if k==i else 0)) if b==d else 0)-(((G(a,k,d,i) if l==j else 0)-(G(a,k,d,j) if l==i else 0)-(G(a,l,d,i) if k==j else 0)+(G(a,l,d,j) if k==i else 0)) if b==c else 0)-(((G(b,k,c,i) if l==j else 0)-(G(b,k,c,j) if l==i else 0)-(G(b,l,c,i) if k==j else 0)+(G(b,l,c,j) if k==i else 0)) if a==d else 0)+(((G(b,k,d,i) if l==j else 0)-(G(b,k,d,j) if l==i else 0)-(G(b,l,d,i) if k==j else 0)+(G(b,l,d,j) if k==i else 0)) if a==c else 0)))/2
    return E+sum(uTA(x)*(G(uIA(x),uJA(x),uAA(x),uBA(x))/2+G(uAA(x),uBA(x),uIA(x),uJA(x))/2) for x in range(uDA()))+sum(uTA(x)*el(uIA(x),uJA(x),uAA(x),uBA(x),uIA(y),uJA(y),uAA(y),uBA(y))*uTA(y) if link(uIA(x),uJA(x),uAA(x),uBA(x),uIA(y),uJA(y),uAA(y),uBA(y))==1 else 0 for x in range(uDA()) for y in range(uDA()))
def ubA() -> Real: ...
assert show(uTotA(repA-ubA()))<0

def unB() -> Nat: ...
def umB() -> Nat: ...
def uHB() -> Nat: ...
def uFB() -> Nat: ...
def uDB() -> Nat: ...
def ulB(i0: Nat, i1: Nat) -> Nat: ...
def ucB(i0: Nat) -> Nat: ...
def u1B(i0: Nat) -> Nat: ...
def u2B(i0: Nat) -> Nat: ...
def utB(i0: Nat, i1: Nat) -> Nat: ...
def ufpB(i0: Nat) -> Nat: ...
def uhB(i0: Nat, i1: Nat, i2: Nat, i3: Nat) -> Nat: ...
def uhfB(i0: Nat) -> Nat: ...
def uhtB(i0: Nat, i1: Nat) -> Nat: ...
def uxB(i0: Nat) -> Nat: ...
def uLB(i0: Nat) -> Nat: ...
def uIB(i0: Nat) -> Nat: ...
def uJB(i0: Nat) -> Nat: ...
def uAB(i0: Nat) -> Nat: ...
def uBB(i0: Nat) -> Nat: ...
def ueB(i0: Nat) -> Real: ...
def uCB(i0: Nat, i1: Nat) -> Real: ...
def uTB(i0: Nat) -> Real: ...
@table(unB(),3)
def uXB(p: Nat, k: Nat) -> Real:
    return geoB(ucB(p),k)
@table(uFB())
def upB(f: Nat) -> Real:
    return ueB(u1B(uxB(f)))+ueB(u2B(uxB(f)))
@table(uFB(),3)
def uPB(f: Nat, k: Nat) -> Real:
    return (ueB(u1B(uxB(f)))*uXB(u1B(uxB(f)),k)+ueB(u2B(uxB(f)))*uXB(u2B(uxB(f)),k))/upB(f)
def uqB(p: Nat, q: Nat, k: Nat, t: Nat) -> Real:
    return qm_product(ueB(p),uXB(p,k),ulB(p,k),ueB(q),uXB(q,k),ulB(q,k),t)
@table(unB()*(unB()+1)//2,3,7)
def uEB(x: Nat, k: Nat, t: Nat) -> Real:
    return uqB(u1B(x),u2B(x),k,t)
def uoB(p: Nat, q: Nat, k: Nat) -> Real:
    return qm_overlap(ueB(p),uXB(p,k),ulB(p,k),ueB(q),uXB(q,k),ulB(q,k))
@table(unB(),unB())
def uSB(p: Nat, q: Nat) -> Real:
    return prod(uoB(p,q,k) for k in range(3))
@table(umB(),umB())
def uWB(i: Nat, j: Nat) -> Real:
    return sum(uCB(j,p)*sum(uSB(p,q)*uCB(i,q) for q in range(unB())) for p in range(unB()))-sum(uWB(k,j)*uWB(k,i)/uWB(k,k) for k in range(i))
@table(umB(),unB())
def uUB(i: Nat, p: Nat) -> Real:
    return (uCB(i,p)-sum(uWB(k,i)/sqrt(uWB(k,k))*uUB(k,p) for k in range(i)))/sqrt(uWB(i,i))
def udB(p: Nat, q: Nat, a: Nat, k: Nat) -> Real:
    return (ueB(p)*uXB(p,k)+ueB(q)*uXB(q,k))/(ueB(p)+ueB(q))-geoB(a,k)
@table(unB(),unB())
def ukB(p: Nat, q: Nat) -> Real:
    return sum(prod(qm_slopes(ueB(p),uXB(p,j),ulB(p,j),ueB(q),uXB(q,j),ulB(q,j)) if j==k else uoB(p,q,j) for j in range(3))/2 for k in range(3))+sum(-chg(a)*(2*pi/(ueB(p)+ueB(q))*sum(uqB(p,q,0,t)*sum(uqB(p,q,1,u)*sum(uqB(p,q,2,v)*qm_hermite_coulomb(ueB(p)+ueB(q),t,u,v,udB(p,q,a,0),udB(p,q,a,1),udB(p,q,a,2)) for v in range(ulB(p,2)+ulB(q,2)+1)) for u in range(ulB(p,1)+ulB(q,1)+1)) for t in range(ulB(p,0)+ulB(q,0)+1))) for a in range(4))
@table(umB(),umB())
def uKB(i: Nat, j: Nat) -> Real:
    return sum(uUB(i,p)*ukB(p,q)*uUB(j,q) for p in range(unB()) for q in range(unB()))
def uDDB(p: Nat, q: Nat, r: Nat, s: Nat) -> Real:
    return real(1 if p==r and q==s else 0)-real(1 if p==s and q==r else 0)
assert all(0<ueB(p) for p in range(unB())) and all(0<uWB(i,i) for i in range(umB())) and umB()<=unB() and 0<uDB()
assert all(0<upB(uhfB(h)) and uhtB(h,0)+uhtB(h,1)+uhtB(h,2)<=uLB(uhfB(h)) for h in range(uHB()))
assert all((u1B(utB(p,q))==p and u2B(utB(p,q))==q or u1B(utB(p,q))==q and u2B(utB(p,q))==p) and utB(p,q)<unB()*(unB()+1)//2 for p in range(unB()) for q in range(unB()))
assert all(0<ueB(u1B(x))+ueB(u2B(x)) and (ueB(u1B(uxB(ufpB(x))))==ueB(u1B(x)) and ueB(u2B(uxB(ufpB(x))))==ueB(u2B(x)) and ucB(u1B(uxB(ufpB(x))))==ucB(u1B(x)) and ucB(u2B(uxB(ufpB(x))))==ucB(u2B(x))) and all(uhB(ufpB(x),t,u,v)<uHB() and uhfB(uhB(ufpB(x),t,u,v))==ufpB(x) and uhtB(uhB(ufpB(x),t,u,v),0)==t and uhtB(uhB(ufpB(x),t,u,v),1)==u and uhtB(uhB(ufpB(x),t,u,v),2)==v for t in range(ulB(u1B(x),0)+ulB(u2B(x),0)+1) for u in range(ulB(u1B(x),1)+ulB(u2B(x),1)+1) for v in range(ulB(u1B(x),2)+ulB(u2B(x),2)+1)) for x in range(unB()*(unB()+1)//2))
assert all(uIB(x)<21 and uJB(x)<21 and 21<=uAB(x) and 21<=uBB(x) and uAB(x)<2*umB() and uBB(x)<2*umB() and uAB(x)%2==uIB(x)%2 and uBB(x)%2==uJB(x)%2 for x in range(uDB()))
def uTotB(e: Real) -> Real:
    @table(uFB(),uFB(),9)
    def Bt(f: Nat, g: Nat, n: Nat) -> Real:
        return (-2*(upB(f)*upB(g)/(upB(f)+upB(g))))**n*boys(n,upB(f)*upB(g)/(upB(f)+upB(g))*((uPB(f,0)-uPB(g,0))**2+(uPB(f,1)-uPB(g,1))**2+(uPB(f,2)-uPB(g,2))**2)) if g<=f and n<=uLB(f)+uLB(g) else 0
    @table(uFB(),uFB())
    def Pt(f: Nat, g: Nat) -> Real:
        return 2*pi**2*sqrt(pi/(upB(f)+upB(g)))/(upB(f)*upB(g))
    def cf(h: Nat, g: Nat, k: Nat, n: Nat) -> Real:
        return qm_gauss_coefficient(uhtB(h,k)+uhtB(g,k),n,uPB(uhfB(h),k)-uPB(uhfB(g),k))
    @table(uHB(),uHB())
    def Jt(h: Nat, g: Nat) -> Real:
        return Pt(uhfB(h),uhfB(g))*((-real(1))**(uhtB(g,0)+uhtB(g,1)+uhtB(g,2))*sum(cf(h,g,0,i)*sum(cf(h,g,1,j)*sum(cf(h,g,2,k)*Bt(uhfB(h),uhfB(g),i+j+k) for k in range(uhtB(h,2)+uhtB(g,2)+1)) for j in range(uhtB(h,1)+uhtB(g,1)+1)) for i in range(uhtB(h,0)+uhtB(g,0)+1))) if uhfB(g)<=uhfB(h) else 0
    def Jf(h: Nat, g: Nat) -> Real:
        return Jt(h,g) if uhfB(g)<=uhfB(h) else Jt(g,h)
    @table(uHB(),unB()*(unB()+1)//2)
    def Ka1(g: Nat, x: Nat) -> Real:
        return sum(uEB(x,0,t)*sum(uEB(x,1,u)*sum(uEB(x,2,v)*Jf(uhB(ufpB(x),t,u,v),g) for v in range(ulB(u1B(x),2)+ulB(u2B(x),2)+1)) for u in range(ulB(u1B(x),1)+ulB(u2B(x),1)+1)) for t in range(ulB(u1B(x),0)+ulB(u2B(x),0)+1))
    @table(uHB(),umB(),unB())
    def Ka2(g: Nat, i: Nat, q: Nat) -> Real:
        return sum(uUB(i,p)*Ka1(g,utB(p,q)) for p in range(unB()))
    @table(uHB(),umB()*(umB()+1)//2)
    def Ka3(g: Nat, x: Nat) -> Real:
        return sum(uUB(u2B(x),q)*Ka2(g,u1B(x),q) for q in range(unB()))
    @table(umB()*(umB()+1)//2,unB()*(unB()+1)//2)
    def Kb1(g: Nat, x: Nat) -> Real:
        return sum(uEB(x,0,t)*sum(uEB(x,1,u)*sum(uEB(x,2,v)*Ka3(uhB(ufpB(x),t,u,v),g) for v in range(ulB(u1B(x),2)+ulB(u2B(x),2)+1)) for u in range(ulB(u1B(x),1)+ulB(u2B(x),1)+1)) for t in range(ulB(u1B(x),0)+ulB(u2B(x),0)+1))
    @table(umB()*(umB()+1)//2,umB(),unB())
    def Kb2(g: Nat, i: Nat, q: Nat) -> Real:
        return sum(uUB(i,p)*Kb1(g,utB(p,q)) for p in range(unB()))
    @table(umB()*(umB()+1)//2,umB()*(umB()+1)//2)
    def Kb3(g: Nat, x: Nat) -> Real:
        return sum(uUB(u2B(x),q)*Kb2(g,u1B(x),q) for q in range(unB()))
    def hh(p: Nat, q: Nat) -> Real:
        return uKB(p//2,q//2) if p%2==q%2 else 0
    def gs(p: Nat, q: Nat, r: Nat, s: Nat) -> Real:
        return Kb3(utB(p//2,q//2),utB(r//2,s//2)) if p%2==q%2 and r%2==s%2 else 0
    def G(x: Nat, z: Nat, y: Nat, w: Nat) -> Real:
        return gs(x,y,z,w)-gs(x,w,z,y)-gs(z,y,x,w)+gs(z,w,x,y)
    E=e+sum(hh(p,p) for p in range(21))+sum(gs(p,p,r,r)-gs(p,r,r,p) for p in range(21) for r in range(21))/2
    @table(2*umB(),2*umB())
    def F(x: Nat, y: Nat) -> Real:
        return hh(x,y)+sum(G(x,p,y,p) for p in range(21))/2
    def el(i: Nat, j: Nat, a: Nat, b: Nat, k: Nat, l: Nat, c: Nat, d: Nat) -> Real:
        return uDDB(i,j,k,l)*uDDB(a,b,c,d)*E+(uDDB(i,j,k,l)*((F(a,c) if b==d else 0)-(F(a,d) if b==c else 0)-(F(b,c) if a==d else 0)+(F(b,d) if a==c else 0))-uDDB(a,b,c,d)*((F(k,i) if l==j else 0)-(F(k,j) if l==i else 0)-(F(l,i) if k==j else 0)+(F(l,j) if k==i else 0)))+(uDDB(i,j,k,l)*G(a,b,c,d)+uDDB(a,b,c,d)*G(k,l,i,j)-((((G(a,k,c,i) if l==j else 0)-(G(a,k,c,j) if l==i else 0)-(G(a,l,c,i) if k==j else 0)+(G(a,l,c,j) if k==i else 0)) if b==d else 0)-(((G(a,k,d,i) if l==j else 0)-(G(a,k,d,j) if l==i else 0)-(G(a,l,d,i) if k==j else 0)+(G(a,l,d,j) if k==i else 0)) if b==c else 0)-(((G(b,k,c,i) if l==j else 0)-(G(b,k,c,j) if l==i else 0)-(G(b,l,c,i) if k==j else 0)+(G(b,l,c,j) if k==i else 0)) if a==d else 0)+(((G(b,k,d,i) if l==j else 0)-(G(b,k,d,j) if l==i else 0)-(G(b,l,d,i) if k==j else 0)+(G(b,l,d,j) if k==i else 0)) if a==c else 0)))/2
    return E+sum(uTB(x)*(G(uIB(x),uJB(x),uAB(x),uBB(x))/2+G(uAB(x),uBB(x),uIB(x),uJB(x))/2) for x in range(uDB()))+sum(uTB(x)*el(uIB(x),uJB(x),uAB(x),uBB(x),uIB(y),uJB(y),uAB(y),uBB(y))*uTB(y) if link(uIB(x),uJB(x),uAB(x),uBB(x),uIB(y),uJB(y),uAB(y),uBB(y))==1 else 0 for x in range(uDB()) for y in range(uDB()))
def ubB() -> Real: ...
assert show(uTotB(repB-ubB()))<0

assert -5.9345<=lbA()-ubB() and ubA()-lbB()<=6.1496
```

The certificate's arrays, by value or by size: unA = 102; umA = 36; uHA = 3573; uFA = 561; uDA = 10000; ulA: 102 × 3; ucA: 102; ueA: 102; u1A: 5253; u2A: 5253; utA: 102 × 102; ufpA: 5253; uhA: 561 × 5 × 5 × 5; uhfA: 3573; uhtA: 3573 × 3; uxA: 561; uLA: 561; uIA: 10000; uJA: 10000; uAA: 10000; uBA: 10000; uCA: 36 × 102; uTA: 10000; ubA = -264.81718; unB = 102; umB = 36; uHB = 3573; uFB = 561; uDB = 10000; ulB: 102 × 3; ucB: 102; ueB: 102; u1B: 5253; u2B: 5253; utB: 102 × 102; ufpB: 5253; uhB: 561 × 5 × 5 × 5; uhfB: 3573; uhtB: 3573 × 3; uxB: 561; uLB: 561; uIB: 10000; uJB: 10000; uAB: 10000; uBB: 10000; uCB: 36 × 102; uTB: 10000; ubB = -264.79870000000005; nfB = 129; nfpB = 8385; nxB = 4220; nhB = 755063; niB = 506; ndB = 2193; nbB = 731; nkB = 354; nmB = 2999; ceB: 129; pnB = [27, 20, 19, 15, 1]; xaB: 4220; xbB: 4220; xiB: 4220; xjB: 4220; waB = [0, 1, 1, 2, 2, 2, 3, 3, 3, 3, 4, 4, 4, 4, 4]; wbB = [0, 0, 1, 0, 1, 2, 0, 1, 2, 3, 0, 1, 2, 3, 4]; woB = [0, 729, 1269, 1669, 2182, 2562, 2923, 3328, 3628, 3913, 4138, 4165, 4185, 4204, 4219]; widB = [[0, 1, 3, 6, 10], [1, 2, 4, 7, 11], [3, 4, 5, 8, 12], [6, 7, 8, 9, 13], [10, 11, 12, 13, 14]]; fpB: 129 × 129; f1B: 8385; f2B: 8385; hbaseB: 8385; hLB: 8385; hrelB: 7 × 13 × 13 × 13; hfB: 755063; htB: 755063 × 3; hokB: 755063 × 15; itfB: 506; itiB: 506; itoB: 129; dopB: 2193; ….

The calls to `show` printed:

```text
[-270.7172583389599698883415 +/- 3.92e-23]
[-270.9508360570930130799987 +/- 3.39e-23]
[-0.0001180847017037685918217050 +/- 1.13e-29]
[-0.0001197947085538895039447553 +/- 4.17e-29]
```

## Proof

Comments that start with `-->` or `/->` are Lean's own output: what is new in the first goal and its hypotheses before the next tactic, apart from very long entries. In them, … is a subterm that hasn't changed since that goal or hypothesis was last shown.

```lean
-- Left out here: 1373 repetitive declarations (Config, unit, unitOf, …, S4a).
section
noncomputable section
namespace My
open QM Finset Numerics QM.Fock
section
variable {M : ℕ} (F G : ℕ → ℕ → ℕ → ℕ → ℝ)
lemma S4b : S4 M F = S4 M fun p q r s => F p r q s := sum_congr rfl fun _ _ => sum_comm
lemma S4c : S4 M F = S4 M fun p q r s => F p q s r := sum_congr rfl fun _ _ => sum_congr rfl fun _ _ => sum_comm
lemma S4add : S4 M (fun p q r s => F p q r s + G p q r s) = S4 M F + S4 M G := by simp only [S4, sum_add_distrib]
lemma S4sub : S4 M (fun p q r s => F p q r s - G p q r s) = S4 M F - S4 M G := by simp only [S4, sum_sub_distrib]
lemma S4mul (c : ℝ) : S4 M (fun p q r s => c * F p q r s) = c * S4 M F := by simp only [S4, mul_sum]
variable {F G}
lemma S4congr (h : ∀ p < M, ∀ q < M, ∀ r < M, ∀ s < M, F p q r s = G p q r s) : S4 M F = S4 M G := by
  unfold S4
  iterate 4 refine sum_congr rfl fun _ _ => ?_
  apply h <;> simp_all
end
lemma sc {n : ℕ} {f g : ℕ → ℝ} (h : ∀ i < n, f i = g i) : ∑ i ∈ range n, f i = ∑ i ∈ range n, g i :=
  sum_congr rfl fun i hi => h i (mem_range.1 hi)
def PK (Z : ℕ → ℕ → ℕ → ℕ → ℝ) := PosKernel fun x y : ℕ × ℕ => Z x.1 x.2 y.1 y.2
lemma PK.pos {Z} (h : PK Z) (M : ℕ) (u : ℕ → ℕ → Fock) : 0 ≤ S4 M fun p q r s => Z p q r s * inner ℝ (u p q) (u r s) := by
  have := Fock.sum_inner_nonneg (n := M*M) (M := fun i j => Z (i/M) (i%M) (j/M) (j%M))
    (fun x => by simpa only [Finset.sum_range] using h.nonneg (M*M) (fun i => x i) (fun i => (i.val/M,i.val%M))) (fun i => u (i/M) (i%M))
  unfold S4
  rw [← sum_range_div_mod]
  exact this.trans_eq (sc fun i _ => by rw [← sum_range_div_mod])
def XX (Z : ℕ → ℕ → ℕ → ℕ → ℕ → ℝ) (a b c d : ℕ) := Z 0 a b c d + (Z 1 c a b d - Z 2 c a b d) - 2 * Z 2 d a b c
def BB (Z : ℕ → ℕ → ℕ → ℕ → ℕ → ℝ) (q s p r : ℕ) := Z 1 p q r s + 3 * Z 2 p q r s - 2 * Z 0 p q r s - 2 * Z 0 q p s r + Z 0 p q s r + Z 0 q p r s
def g1 (Ψ : Fock) (φ : ℕ → Space → ℝ) (p q : ℕ) := ∑ a ∈ range 2, inner ℝ (destroy a (φ p) Ψ) (destroy a (φ q) Ψ)
def g2 (Ψ : Fock) (φ : ℕ → Space → ℝ) (p q r s : ℕ) := ∑ a ∈ range 2, ∑ b ∈ range 2, inner ℝ (destroy b (φ q) (destroy a (φ p) Ψ)) (destroy b (φ s) (destroy a (φ r) Ψ))
lemma sos (M : ℕ) (Z) (hZ : ∀ w < 3, PK (Z w)) (Ψ : Fock) (hΨ : inner ℝ Ψ Ψ = 1) (φ : ℕ → Space → ℝ) (hφ : ∀ p, Rapid (φ p))
    (S : ℕ → ℕ → ℝ) (hS : ∀ p q, ∫ y, φ p y * φ q y = S p q) :
    0 ≤ S4 M (fun p q r s => (XX Z p q r s + XX Z q p s r) * g2 Ψ φ p q r s) / 2 + S4 M (fun q s p r => S p r * BB Z q s p r * g1 Ψ φ q s)
      + S4 M (fun p q r s => Z 0 p q r s * (4 * S p r * S q s - 2 * S p s * S q r)) := by
  have Sc p q : S p q = S q p := by simp only [← hS, mul_comm]
  have ic a b p q (u v : Fock) : inner ℝ (create a (φ p) u) (create b (φ q) v) = (if a = b then S p q else 0) * inner ℝ u v - inner ℝ (destroy b (φ q) u) (destroy a (φ p) v) := by
    rw [inner_create, destroy_create _ _ _ (hφ p) (hφ q), hS, inner_sub_right, real_inner_smul_right, real_inner_comm (create _ _ _), inner_create, real_inner_comm (destroy b _ _)]
  obtain ⟨D, hD⟩ : ∃ D : ℕ → ℕ → ℕ → ℕ → ℕ → ℕ → ℕ → ℕ → ℝ, ∀ a p b q c r d s, inner ℝ (destroy b (φ q) (destroy a (φ p) Ψ)) (destroy d (φ s) (destroy c (φ r) Ψ)) = D a p b q c r d s := ⟨_, fun _ _ _ _ _ _ _ _ => rfl⟩
  have d1 p q a b c r d s : D a p b q c r d s = - D b q a p c r d s := by rw [← hD, ← hD, destroy_destroy, inner_neg_left]
  have d2 r s a p b q c d : D a p b q c r d s = - D a p b q d s c r := by rw [← hD, ← hD, destroy_destroy d c, inner_neg_right]
  have sy p q r s : g2 Ψ φ q p s r = g2 Ψ φ p q r s := by simp only [g2, hD, d1 q p, d2 s r, neg_neg]; /-> ⊢ ∑ x ∈ range 2, ∑ x_1 ∈ range 2, D x_1 p x q x_1 r x s = ∑ x ∈ range 2, ∑ x_1 ∈ range 2, D x p x_1 q x r x_1 s -/ exact sum_comm
  let E a b p q := create a (φ p) (destroy b (φ q) Ψ)
  let C a b p q := create a (φ p) (create b (φ q) Ψ)
  have h0 : 0 ≤ S4 M fun p q r s => Z 0 p q r s * (g2 Ψ φ p q r s + (4 * S p r * S q s - 2 * S p s * S q r) - 2 * S p r * g1 Ψ φ q s - 2 * S q s * g1 Ψ φ p r + S p s * g1 Ψ φ q r + S q r * g1 Ψ φ p s) := by
    have h a b := (hZ 0 (by omega)).pos M (C a b)
    --> h : ∀ (a b : ℕ), 0 ≤ S4 M fun p q r s => Z 0 p q r s * inner ℝ (C a b p q) (C a b r s)
    have := add_nonneg (add_nonneg (h 0 0) (h 0 1)) (add_nonneg (h 1 0) (h 1 1))
    --> this : 0 ≤ ((S4 M fun p q r s => Z 0 p q r s * inner ℝ (C 0 0 p q) (C 0 0 r s)) + S4 M fun p q r s => Z 0 p q r s * inner ℝ (C 0 1 p q) (C 0 1 r s)) + ((S4 M fun p q r s => Z 0 p q r s * inner ℝ (C 1 0 p q) (C 1 0 r s)) + S4 M fun p q r s => Z 0 p q r s * inner ℝ (C 1 1 p q) (C 1 1 r s))
    simp only [← S4add] at this
    --> this : 0 ≤ S4 M fun p q r s => … + … + (… + …)
    refine this.trans_eq (S4congr fun p _ q _ r _ s _ => ?_)
    --> p : ℕ;  x✝³ : p < M;  q : ℕ;  x✝² : q < M;  r : ℕ;  x✝¹ : r < M;  s : ℕ;  x✝ : s < M
    --> ⊢ Z 0 p q r s * inner ℝ (C 0 0 p q) (C 0 0 r s) + Z 0 p q r s * inner ℝ (C 0 1 p q) (C 0 1 r s) + (Z 0 p q r s * inner ℝ (C 1 0 p q) (C 1 0 r s) + Z 0 p q r s * inner ℝ (C 1 1 p q) (C 1 1 r s)) = …
    have d3 a b c d : D a r b s c p d q = D c p d q a r b s := by rw [← hD, ← hD, real_inner_comm]
    have i2 a f (u v : Fock) : inner ℝ u (create a f v) = inner ℝ (destroy a f u) v := by rw [real_inner_comm, inner_create, real_inner_comm]
    simp only [C, ic, destroy_create _ _ _ (hφ _) (hφ _), hS, inner_sub_left, inner_sub_right, real_inner_smul_left, real_inner_smul_right]
    simp only [inner_create, i2, g2, g1, hD, d3, hΨ, sum_range_succ, sum_range_zero, if_true, zero_ne_one, one_ne_zero, if_false]
    simp only [Sc, real_inner_comm]; ring
  have h1 : 0 ≤ S4 M fun p q r s => Z 1 p q r s * (S p r * g1 Ψ φ q s + g2 Ψ φ q r p s) := by
    refine ((hZ 1 (by omega)).pos M (fun p q => E 0 0 p q + E 1 1 p q)).trans_eq (S4congr fun p _ q _ r _ s _ => ?_)
    --> p : ℕ;  x✝³ : p < M;  q : ℕ;  x✝² : q < M;  r : ℕ;  x✝¹ : r < M;  s : ℕ;  x✝ : s < M
    --> ⊢ Z 1 p q r s * inner ℝ (E 0 0 p q + E 1 1 p q) (E 0 0 r s + E 1 1 r s) = …
    simp only [E, inner_add_left, inner_add_right, ic, g2, g1, hD, d2 s p, sum_range_succ, sum_range_zero, if_true, zero_ne_one, one_ne_zero, if_false]; ring
  have h2 : 0 ≤ S4 M fun p q r s => Z 2 p q r s * (3 * S p r * g1 Ψ φ q s - g2 Ψ φ q r p s - 2 * g2 Ψ φ q r s p) := by
    have h := (hZ 2 (by omega)).pos M
    --> h : ∀ (u : ℕ → ℕ → Fock), 0 ≤ S4 M fun p q r s => Z 2 p q r s * inner ℝ (u p q) (u r s)
    have k := add_nonneg (h (E 0 1)) (h (E 1 0))
    --> k : 0 ≤ (S4 M fun p q r s => Z 2 p q r s * inner ℝ (E 0 1 p q) (E 0 1 r s)) + S4 M fun p q r s => Z 2 p q r s * inner ℝ (E 1 0 p q) (E 1 0 r s)
    have := add_nonneg (h (fun p q => E 0 0 p q - E 1 1 p q)) (add_nonneg k k)
    --> this : 0 ≤ (S4 M fun p q r s => Z 2 p q r s * inner ℝ (E 0 0 p q - E 1 1 p q) (E 0 0 r s - E 1 1 r s)) + (((S4 M fun p q r s => Z 2 p q r s * inner ℝ (E 0 1 p q) (E 0 1 r s)) + S4 M fun p q r s => Z 2 p q r s * inner ℝ (E 1 0 p q) (E 1 0 r s)) + ((S4 M fun p q r s => Z 2 p q r s * inner ℝ (E 0 1 p q) (E 0 1 r s)) + S4 M fun p q r s => Z 2 p q r s * inner ℝ (E 1 0 p q) (E 1 0 r s)))
    simp only [← S4add] at this
    --> this : 0 ≤ S4 M fun p q r s => … + (… + … + (… + …))
    refine this.trans_eq (S4congr fun p _ q _ r _ s _ => ?_)
    --> p : ℕ;  x✝³ : p < M;  q : ℕ;  x✝² : q < M;  r : ℕ;  x✝¹ : r < M;  s : ℕ;  x✝ : s < M
    --> ⊢ Z 2 p q r s * inner ℝ (E 0 0 p q - E 1 1 p q) (E 0 0 r s - E 1 1 r s) + (Z 2 p q r s * inner ℝ (E 0 1 p q) (E 0 1 r s) + Z 2 p q r s * inner ℝ (E 1 0 p q) (E 1 0 r s) + (Z 2 p q r s * inner ℝ (E 0 1 p q) (E 0 1 r s) + Z 2 p q r s * inner ℝ (E 1 0 p q) (E 1 0 r s))) = …
    simp only [E, inner_sub_left, inner_sub_right, ic, g2, g1, hD, d2 s p, sum_range_succ, sum_range_zero, if_true, zero_ne_one, one_ne_zero, if_false]; ring
  generalize g2 Ψ φ = Γ at *
  --> Γ : ℕ → ℕ → ℕ → ℕ → ℝ;  sy : ∀ (p q r s : ℕ), Γ q p s r = Γ p q r s
  --> h0 : 0 ≤ S4 M fun p q r s => Z 0 p q r s * (Γ p q r s + … - 2 * S p r * g1 Ψ φ q s - 2 * S q s * g1 Ψ φ p r + S p s * g1 Ψ φ q r + S q r * g1 Ψ φ p s)
  --> h1 : 0 ≤ S4 M fun p q r s => Z 1 p q r s * (S p r * g1 Ψ φ q s + Γ q r p s)
  --> h2 : 0 ≤ S4 M fun p q r s => Z 2 p q r s * (3 * S p r * g1 Ψ φ q s - Γ q r p s - 2 * Γ q r s p)
  --> ⊢ 0 ≤ ((S4 M fun p q r s => (XX Z p q r s + XX Z q p s r) * Γ p q r s) / 2 + …) + …
  generalize g1 Ψ φ = γ at *
  --> γ : ℕ → ℕ → ℝ
  --> h0 : 0 ≤ S4 M fun p q r s => Z 0 p q r s * (… - 2 * S p r * γ q s - 2 * S q s * γ p r + S p s * γ q r + S q r * γ p s)
  --> h1 : 0 ≤ S4 M fun p q r s => Z 1 p q r s * (S p r * γ q s + Γ q r p s)
  --> h2 : 0 ≤ S4 M fun p q r s => Z 2 p q r s * (3 * S p r * γ q s - Γ q r p s - 2 * Γ q r s p)
  --> ⊢ 0 ≤ (… + S4 M fun q s p r => S p r * BB Z q s p r * γ q s) + …
  have e0 : S4 M (fun p q r s => XX Z q p s r * Γ p q r s) = S4 M (fun p q r s => XX Z p q r s * Γ p q r s) := by
    rw [S4a, S4c]; /-> ⊢ (S4 M fun p q r s => XX Z p q r s * Γ q p s r) = S4 M fun p q r s => XX Z p q r s * Γ p q r s -/ exact S4congr fun p _ q _ r _ s _ => by rw [sy]
  have e1 : S4 M (fun a b c d => (Z 1 c a b d - Z 2 c a b d) * Γ a b c d) = S4 M (fun p q r s => (Z 1 p q r s - Z 2 p q r s) * Γ q r p s) := by rw [S4b, S4a]
  have e2 : S4 M (fun a b c d => -2 * Z 2 d a b c * Γ a b c d) = S4 M (fun p q r s => -2 * Z 2 p q r s * Γ q r s p) := by rw [S4c, S4b, S4a]
  have e3 : S4 M (fun q s p r => S p r * (Z 1 p q r s + 3 * Z 2 p q r s - 2 * Z 0 p q r s) * γ q s) = S4 M (fun p q r s => S p r * (Z 1 p q r s + 3 * Z 2 p q r s - 2 * Z 0 p q r s) * γ q s) := by rw [S4b, S4a, S4c]
  have e4 : S4 M (fun p r q s => -2 * S q s * Z 0 p q r s * γ p r) = S4 M (fun p q r s => -2 * S q s * Z 0 p q r s * γ p r) := by rw [S4b]
  have e5 : S4 M (fun q r p s => S p s * Z 0 p q r s * γ q r) = S4 M (fun p q r s => S p s * Z 0 p q r s * γ q r) := by rw [S4b, S4a]
  have e6 : S4 M (fun p s q r => S q r * Z 0 p q r s * γ p s) = S4 M (fun p q r s => S q r * Z 0 p q r s * γ p s) := by rw [S4b, S4c]
  simp only [add_mul, S4add]
  --> ⊢ 0 ≤ (((S4 M fun p q r s => XX Z p q r s * Γ p q r s) + S4 M fun p q r s => XX Z q p s r * Γ p q r s) / 2 + …) + …
  rw [e0, add_self_div_two]
  --> ⊢ 0 ≤ ((S4 M fun p q r s => XX Z p q r s * Γ p q r s) + S4 M fun q s p r => S p r * BB Z q s p r * γ q s) + S4 M fun p q r s => Z 0 p q r s * (4 * S p r * S q s - 2 * S p s * S q r)
  have k {a b c : ℝ} (h : a = b) (h' : 0 ≤ c) : 0 ≤ a - b + c := by linarith
  have := k e1 <| k e2 <| k e3 <| k e4 <| k e5 <| k e6 <| add_nonneg h0 (add_nonneg h1 h2)
  simp only [← S4add, ← S4sub] at this ⊢
  --> ⊢ 0 ≤ S4 M fun p q r s => XX Z p q r s * Γ p q r s + S r s * BB Z p q r s * γ p q + …
  exact this.trans_eq (S4congr fun p _ q _ r _ s _ => by unfold XX BB; /-> p : ℕ;  x✝³ : p < M;  q : ℕ;  x✝² : q < M;  r : ℕ;  x✝¹ : r < M;  s : ℕ;  x✝ : s < M  ⊢ (long) -/ ring)

lemma pair_bound {ψ : Config 21 → ℝ} (hψ : Test ψ) (hP : Pauli 11 ψ) (h1 : ∫ x, ψ x ^ 2 = 1)
    (M : ℕ) (Z) (hZ : ∀ w < 3, PK (Z w)) (φ : ℕ → Space → ℝ) (hφ : ∀ p, Rapid (φ p))
    (w : Config 2 → ℝ) (hw : Weight w) (ws : ∀ x y, w ![x,y] = w ![y,x])
    (h : ∀ u, Test u → S4 M (fun p q r s => (XX Z p q r s + XX Z q p s r) * ((∫ y : Config 2, φ p (y 0) * φ q (y 1) * u y) * ∫ y : Config 2, φ r (y 0) * φ s (y 1) * u y)) ≤ ∫ y, w y * u y ^ 2) :
    0 ≤ (∑ i, ∑ j ∈ Iio i, ∫ x, w ![x i, x j] * ψ x ^ 2) + S4 M (fun q s p r => (∫ y, φ p y * φ r y) * BB Z q s p r * ∑ a ∈ range 2, spinRdm₁ 11 ψ a (φ q) (φ s))
      + S4 M (fun p q r s => Z 0 p q r s * (4 * (∫ y, φ p y * φ r y) * (∫ y, φ q y * φ s y) - 2 * (∫ y, φ p y * φ s y) * (∫ y, φ q y * φ r y))) := by
  have hr : Rapid ψ := hψ.rapid
  have := sos M Z hZ (embed 11 ψ) (by rw [inner_embed hP hr hr]; simpa only [sq] using h1) φ hφ _ (fun _ _ => rfl)
  --> this : 0 ≤ ((S4 M fun p q r s => (XX Z p q r s + XX Z q p s r) * g2 (embed 11 ψ) φ p q r s) / 2 + S4 M fun q s p r => (∫ (y : Space), φ p y * φ r y) * BB Z q s p r * g1 (embed 11 ψ) φ q s) + S4 M fun p q r s => Z 0 p q r s * (((4 * ∫ (y : Space), φ p y * φ r y) * ∫ (y : Space), φ q y * φ s y) - (2 * ∫ (y : Space), φ p y * φ s y) * ∫ (y : Space), φ q y * φ r y)
  simp only [g1, g2, inner_destroy₂ _ _ hP hr (hφ _) (hφ _) (hφ _) (hφ _), inner_destroy₁ _ hP hr (hφ _) (hφ _)] at this
  --> this : 0 ≤ ((S4 M fun p q r s => (XX Z p q r s + XX Z q p s r) * ∑ x ∈ range 2, ∑ x_1 ∈ range 2, spinRdm₂ 11 ψ x x_1 (φ p) (φ q) (φ r) (φ s)) / 2 + S4 M fun q s p r => … * ∑ x ∈ range 2, spinRdm₁ 11 ψ x (φ q) (φ s)) + …
  have k a b := lift_pairs (I := range M ×ˢ range M) (M := fun x y => XX Z x.1 x.2 y.1 y.2 + XX Z x.2 x.1 y.2 y.1) (f := fun x => φ x.1) (g := fun x => φ x.2) a b hP hψ hw (fun _ _ => ⟨hφ _, hφ _⟩) (fun u hu _ => by simp only [sum_product]; /-> a b : ℕ;  u : (Fin 2 → Space) → ℝ;  hu : Test u;  x✝ : a = b → Pauli 2 u  ⊢ ∑ x ∈ range M, ∑ x_1 ∈ range M, ∑ x_2 ∈ range M, ∑ x_3 ∈ range M, (XX Z x x_1 x_2 x_3 + XX Z x_1 x x_3 x_2) * ((∫ (y : Fin 2 → Space), φ x (y 0) * φ x_1 (y 1) * u y) * ∫ (y : Fin 2 → Space), φ x_2 (y 0) * φ x_3 (y 1) * u y) ≤ ∫ (y : Config 2), w y * u y ^ 2 -/ exact h u hu)
  --> k : ∀ (a b : ℕ), ∑ a_1 ∈ range M ×ˢ range M, ∑ b_1 ∈ range M ×ˢ range M, (XX Z a_1.1 a_1.2 b_1.1 b_1.2 + XX Z a_1.2 a_1.1 b_1.2 b_1.1) * spinRdm₂ 11 ψ a b (φ a_1.1) (φ a_1.2) (φ b_1.1) (φ b_1.2) ≤ ∑ i with spin 11 i = a, ∑ j with spin 11 j = b ∧ j ≠ i, ∫ (x : Config 21), w ![x i, x j] * ψ x ^ 2
  have e := sum_pairs_by_spin 11 (fun i j : Fin 21 => ∫ x, w ![x i, x j] * ψ x ^ 2)
  --> e : ∑ i, ∑ j < i, ((∫ (x : Config 21), w ![x i, x j] * ψ x ^ 2) + ∫ (x : Config 21), w ![x j, x i] * ψ x ^ 2) = ∑ s ∈ range 2, ∑ t ∈ range 2, ∑ i with spin 11 i = s, ∑ j with spin 11 j = t ∧ j ≠ i, ∫ (x : Config 21), w ![x i, x j] * ψ x ^ 2
  have e2 (i j : Fin 21) : (∫ x, w ![x i, x j] * ψ x ^ 2) + (∫ x, w ![x j, x i] * ψ x ^ 2) = 2 * ∫ x, w ![x i, x j] * ψ x ^ 2 := by
    rw [two_mul]; congr 2; ext x; /-> x : Config 21  ⊢ w ![x j, x i] * ψ x ^ 2 = w ![x i, x j] * ψ x ^ 2 -/ rw [ws]
  simp only [e2, ← mul_sum, sum_range_succ, sum_range_zero, zero_add] at e
  refine this.trans ?_
  gcongr ?_ + _ + _
  --> ⊢ (S4 M fun p q r s => (XX Z p q r s + XX Z q p s r) * ∑ x ∈ range 2, ∑ x_1 ∈ range 2, spinRdm₂ 11 ψ x x_1 (φ p) (φ q) (φ r) (φ s)) / 2 ≤ ∑ i, …
  simp only [sum_product] at k
  --> k : ∀ (a b : ℕ), ∑ x ∈ range M, ∑ x_1 ∈ range M, ∑ x_2 ∈ range M, ∑ x_3 ∈ range M, (XX Z x x_1 x_2 x_3 + XX Z x_1 x x_3 x_2) * spinRdm₂ 11 ψ a b (φ x) (φ x_1) (φ x_2) (φ x_3) ≤ …
  simp only [sum_range_succ, sum_range_zero, zero_add, mul_add, S4add]
  --> ⊢ (((S4 M fun p q r s => (XX Z p q r s + XX Z q p s r) * spinRdm₂ 11 ψ 0 0 (φ p) (φ q) (φ r) (φ s)) + S4 M fun p q r s => (XX Z p q r s + XX Z q p s r) * spinRdm₂ 11 ψ 0 1 (φ p) (φ q) (φ r) (φ s)) + ((S4 M fun p q r s => (XX Z p q r s + XX Z q p s r) * spinRdm₂ 11 ψ 1 0 (φ p) (φ q) (φ r) (φ s)) + S4 M fun p q r s => (XX Z p q r s + XX Z q p s r) * spinRdm₂ 11 ψ 1 1 (φ p) (φ q) (φ r) (φ s))) / 2 ≤ …
  unfold S4
  --> ⊢ (∑ p ∈ range M, ∑ q ∈ range M, ∑ r ∈ range M, ∑ s ∈ range M, (fun p q r s => …) p q r s + ∑ p ∈ range M, ∑ q ∈ range M, ∑ r ∈ range M, ∑ s ∈ range M, (fun p q r s => …) p q r s + (∑ p ∈ range M, ∑ q ∈ range M, ∑ r ∈ range M, ∑ s ∈ range M, (fun p q r s => …) p q r s + ∑ p ∈ range M, ∑ q ∈ range M, ∑ r ∈ range M, ∑ s ∈ range M, (fun p q r s => …) p q r s)) / 2 ≤ …
  linarith [k 0 0, k 0 1, k 1 0, k 1 1]

def Good (n : ℕ) (G V : ℕ → ℕ → ℝ) := ∀ y : ℕ → ℝ, ∃ c : ℕ → ℝ, quad n V y ≤ 2 * ∑ i ∈ range n, c i * y i - quad n G c
def sand (n : ℕ) (C G : ℕ → ℕ → ℝ) (a b : ℕ) := ∑ i ∈ range n, ∑ j ∈ range n, C a i * G i j * C b j
lemma good {n} {G C W D G' V X : ℕ → ℕ → ℝ} (hG : ∀ i < n, ∀ j < n, G' i j = sand n C G i j)
    (hV : ∀ i < n, ∀ j < n, V i j = 2 * W i j - sand n W G' i j) (hD : ∀ i < n, ∀ j < n, D i j = C j i)
    (h : psd n fun i j => sand n D V i j - X i j) : Good n G X := by
  intro y
  --> y : ℕ → ℝ  ⊢ ∃ c, quad n X y ≤ 2 * ∑ i ∈ range n, c i * y i - quad n G c
  let T (C : ℕ → ℕ → ℝ) (y : ℕ → ℝ) i := ∑ a ∈ range n, y a * C a i
  have k C G y : quad n (sand n C G) y = quad n G (T C y) := (quad_conj _ _ _).symm
  refine ⟨T C (T W (T D y)), (quad_le h y).trans_eq ?_⟩
  --> ⊢ quad n (sand n D V) y = 2 * ∑ i ∈ range n, T C (T W (T D y)) i * y i - quad n G (T C (T W (T D y)))
  rw [k, quad_congr hV, quad_sub, quad_mul, k, quad_congr hG, k]
  --> ⊢ 2 * quad n W (T D y) - quad n G (T C (T W (T D y))) = …
  congr 2
  --> ⊢ quad n W (T D y) = ∑ i ∈ range n, T C (T W (T D y)) i * y i
  have a z : ∑ i ∈ range n, T C z i * y i = ∑ i ∈ range n, z i * T D y i := by
    simp only [T, sum_mul, mul_sum]; rw [sum_comm]
    --> ⊢ ∑ y_1 ∈ range n, ∑ x ∈ range n, z y_1 * C y_1 x * y x = ∑ x ∈ range n, ∑ i ∈ range n, z x * (y i * D i x)
    exact sc fun i hi => sc fun j hj => by rw [hD j hj i hi]; /-> i : ℕ;  hi : i < n;  j : ℕ;  hj : j < n  ⊢ z i * C i j * y j = z i * (y j * C i j) -/ ring
  rw [a]; generalize T D y = z
  --> z : ℕ → ℝ  ⊢ quad n W z = ∑ i ∈ range n, T W z i * z i
  simp only [quad, T, sum_mul]; /-> ⊢ ∑ i ∈ range n, ∑ j ∈ range n, z i * W i j * z j = ∑ x ∈ range n, ∑ i ∈ range n, z i * W i x * z x -/ exact sum_comm
def ap (cn : ℕ → ℕ) (ix : ℕ → ℕ → ℕ) (v : ℕ → ℕ → ℝ) (i : ℕ) (f : ℕ → ℝ) := ∑ t ∈ range (cn i), v i t * f (ix i t)
def dn (cn : ℕ → ℕ) (ix : ℕ → ℕ → ℕ) (v : ℕ → ℕ → ℝ) (i j : ℕ) := ∑ t ∈ range (cn i), if ix i t = j then v i t else 0
lemma ap_sand {n cn ix} (v) (h : ∀ i < n, ∀ t < cn i, ix i t < n) (G : ℕ → ℕ → ℝ) : ∀ i < n, ∀ j < n,
    ap cn ix v j (fun b => ap cn ix v i fun a => G a b) = sand n (dn cn ix v) G i j := by
  have k i (hi : i < n) f : ap cn ix v i f = ∑ j ∈ range n, dn cn ix v i j * f j := by
    simp only [dn, sum_mul]; rw [sum_comm]; /-> ⊢ ap cn ix v i f = ∑ y ∈ range (cn i), ∑ x ∈ range n, (if ix i y = x then v i y else 0) * f x -/ exact sc fun t ht => by simp [h i hi t ht]
  intro i hi j hj
  --> i : ℕ;  hi : i < n;  j : ℕ;  hj : j < n
  simp only [k i hi, k j hj, mul_sum]; rw [sum_comm]; /-> ⊢ ∑ y ∈ range n, ∑ x ∈ range n, dn cn ix v j x * (dn cn ix v i y * G y x) = sand n (dn cn ix v) G i j -/ exact sc fun _ _ => sc fun _ _ => by ring

lemma blocks {M : ℕ} {n : ℕ → ℕ} {P Q cl pl : ℕ → ℕ → ℕ} {G X : ℕ → ℕ → ℕ → ℕ → ℝ}
    (h1 : ∀ b < 8, ∀ i < n b, P b i < M ∧ Q b i < M ∧ cl (P b i) (Q b i) = b ∧ pl (P b i) (Q b i) = i)
    (h2 : ∀ p < M, ∀ q < M, cl p q < 8 ∧ pl p q < n (cl p q) ∧ P (cl p q) (pl p q) = p ∧ Q (cl p q) (pl p q) = q)
    (hG : ∀ p < M, ∀ q < M, ∀ r < M, ∀ s < M, cl p q = cl r s ∨ G p q r s = 0)
    (hX : ∀ p < M, ∀ q < M, ∀ r < M, ∀ s < M, cl p q = cl r s ∨ X p q r s = 0)
    (h : ∀ b < 8, Good (n b) (fun i j => G (P b i) (Q b i) (P b j) (Q b j)) (fun i j => X (P b i) (Q b i) (P b j) (Q b j))) (y : ℕ → ℕ → ℝ) :
    ∃ c : ℕ → ℕ → ℝ, S4 M (fun p q r s => X p q r s * (y p q * y r s)) ≤ 2 * (∑ p ∈ range M, ∑ q ∈ range M, c p q * y p q) - S4 M (fun p q r s => G p q r s * (c p q * c r s)) := by
  have re (F : ℕ → ℕ → ℝ) : ∑ p ∈ range M, ∑ q ∈ range M, F p q = ∑ b ∈ range 8, ∑ i ∈ range (n b), F (P b i) (Q b i) := by
    rw [← sum_product', sum_sigma']
    --> ⊢ ∑ x ∈ range M ×ˢ range M, F x.1 x.2 = ∑ x ∈ (range 8).sigma fun b => range (n b), F (P x.fst x.snd) (Q x.fst x.snd)
    clear hG hX h
    refine sum_nbij' (fun x => ⟨cl x.1 x.2, pl x.1 x.2⟩) (fun x => (P x.1 x.2, Q x.1 x.2)) ?_ ?_ ?_ ?_ ?_ <;> rintro ⟨a,b⟩ k <;> simp only [mem_product, mem_sigma, mem_range] at k
    --> a b : ℕ;  k : a < M ∧ b < M
    --> ⊢ ⟨cl (a, b).1 (a, b).2, pl (a, b).1 (a, b).2⟩ ∈ (range 8).sigma fun b => range (n b)
    all_goals first | simp [h2 a k.1 b k.2] | simp [h1 a k.1 b k.2]
  have r2 (G : ℕ → ℕ → ℕ → ℕ → ℝ) (hG : ∀ p < M, ∀ q < M, ∀ r < M, ∀ s < M, cl p q = cl r s ∨ G p q r s = 0) (c : ℕ → ℕ → ℝ) :
      S4 M (fun p q r s => G p q r s * (c p q * c r s)) = ∑ b ∈ range 8, quad (n b) (fun i j => G (P b i) (Q b i) (P b j) (Q b j)) (fun i => c (P b i) (Q b i)) := by
    rw [S4, re]; refine sc fun b hb => sc fun i hi => ?_
    --> b : ℕ;  hb : b < 8;  i : ℕ;  hi : i < n b
    --> ⊢ ∑ r ∈ range M, ∑ s ∈ range M, G (P b i) (Q b i) r s * (c (P b i) (Q b i) * c r s) = ∑ j ∈ range (n b), (fun i => c (P b i) (Q b i)) i * … i j * (fun i => c (P b i) (Q b i)) j
    rw [re, sum_eq_single_of_mem b (mem_range.2 hb)]
    --> ⊢ ∑ i_1 ∈ range (n b), G (P b i) (Q b i) (P b i_1) (Q b i_1) * (c (P b i) (Q b i) * c (P b i_1) (Q b i_1)) = …
    · exact sc fun _ _ => by ring
    --> ⊢ ∀ b_1 ∈ range 8, b_1 ≠ b → ∑ i_1 ∈ range (n b_1), G (P b i) (Q b i) (P b_1 i_1) (Q b_1 i_1) * (c (P b i) (Q b i) * c (P b_1 i_1) (Q b_1 i_1)) = 0
    intro d hd ne; refine sum_eq_zero fun j hj => ?_
    --> d : ℕ;  hd : d ∈ range 8;  ne : d ≠ b;  j : ℕ;  hj : j ∈ range (n d)
    --> ⊢ G (P b i) (Q b i) (P d j) (Q d j) * (c (P b i) (Q b i) * c (P d j) (Q d j)) = 0
    have x := h1 b hb i hi; have z := h1 d (mem_range.1 hd) j (mem_range.1 hj)
    --> x : P b i < M ∧ Q b i < M ∧ cl (P b i) (Q b i) = b ∧ pl (P b i) (Q b i) = i
    --> z : P d j < M ∧ Q d j < M ∧ cl (P d j) (Q d j) = d ∧ pl (P d j) (Q d j) = j
    rw [(hG _ x.1 _ x.2.1 _ z.1 _ z.2.1).resolve_left (by omega), zero_mul]
  choose! c hc using fun b hb => h b hb fun i => y (P b i) (Q b i)
  --> c : ℕ → ℕ → ℝ
  --> hc : ∀ b < 8, (quad (n b) (fun i j => X (P b i) (Q b i) (P b j) (Q b j)) fun i => y (P b i) (Q b i)) ≤ 2 * ∑ i ∈ range (n b), c b i * y (P b i) (Q b i) - quad (n b) (fun i j => G (P b i) (Q b i) (P b j) (Q b j)) (c b)
  refine ⟨fun p q => c (cl p q) (pl p q), ?_⟩
  --> ⊢ … ≤ 2 * ∑ p ∈ range M, ∑ q ∈ range M, (fun p q => c (cl p q) (pl p q)) p q * y p q - S4 M fun p q r s => G p q r s * ((fun p q => c (cl p q) (pl p q)) p q * (fun p q => c (cl p q) (pl p q)) r s)
  rw [r2 X hX, r2 G hG, re, mul_sum, ← sum_sub_distrib]
  --> ⊢ (∑ b ∈ range 8, quad (n b) (fun i j => X (P b i) (Q b i) (P b j) (Q b j)) fun i => y (P b i) (Q b i)) ≤ ∑ x ∈ range 8, (2 * ∑ i ∈ range (n x), (fun p q => c (cl p q) (pl p q)) (P x i) (Q x i) * y (P x i) (Q x i) - quad (n x) (fun i j => G (P x i) (Q x i) (P x j) (Q x j)) fun i => c (cl (P x i) (Q x i)) (pl (P x i) (Q x i)))
  refine sum_le_sum fun b hb => (hc b (mem_range.1 hb)).trans_eq ?_
  --> b : ℕ;  hb : b ∈ range 8
  --> ⊢ 2 * ∑ i ∈ range (n b), c b i * y (P b i) (Q b i) - quad (n b) (fun i j => G (P b i) (Q b i) (P b j) (Q b j)) (c b) = 2 * ∑ i ∈ range (n b), (fun p q => c (cl p q) (pl p q)) (P b i) (Q b i) * y (P b i) (Q b i) - quad (n b) (fun i j => G (P b i) (Q b i) (P b j) (Q b j)) fun i => c (cl (P b i) (Q b i)) (pl (P b i) (Q b i))
  have := h1 b (mem_range.1 hb)
  --> this : ∀ i < n b, P b i < M ∧ Q b i < M ∧ cl (P b i) (Q b i) = b ∧ pl (P b i) (Q b i) = i
  congr 1
  --> ⊢ 2 * ∑ i ∈ range (n b), c b i * y (P b i) (Q b i) = 2 * ∑ i ∈ range (n b), (fun p q => c (cl p q) (pl p q)) (P b i) (Q b i) * y (P b i) (Q b i)
  · congr 1; /-> ⊢ ∑ i ∈ range (n b), c b i * y (P b i) (Q b i) = ∑ i ∈ range (n b), (fun p q => c (cl p q) (pl p q)) (P b i) (Q b i) * y (P b i) (Q b i) -/ exact sc fun i hi => by simp only [this i hi]
  --> ⊢ quad (n b) (fun i j => G (P b i) (Q b i) (P b j) (Q b j)) (c b) = quad (n b) (fun i j => G (P b i) (Q b i) (P b j) (Q b j)) fun i => c (cl (P b i) (Q b i)) (pl (P b i) (Q b i))
  · exact sc fun i hi => sc fun j hj => by simp only [this i hi, this j hj]

def HI {X} [MeasureSpace X] (f : X → ℝ) (v : ℝ) := Integrable f ∧ ∫ x, f x = v
lemma HI.sum {X} [MeasureSpace X] {n} {f : ℕ → X → ℝ} {v c : ℕ → ℝ} (h : ∀ i < n, HI (f i) (v i)) :
    HI (fun x => ∑ i ∈ range n, c i * f i x) (∑ i ∈ range n, c i * v i) := by
  have k i (hi : i ∈ range n) := (h i (mem_range.1 hi)).1.const_mul (c i)
  exact ⟨integrable_finsetSum _ k, by rw [integral_finsetSum _ k]; exact sc fun i hi => by rw [integral_const_mul, (h i hi).2]⟩
lemma HI.of {X} [MeasureSpace X] {f g : X → ℝ} {v} (h : HI f v) (e : ∀ x, f x = g x) : HI g v := funext e ▸ h
def gm0 (n : ℕ) (a : ℝ) := qm_overlap a 0 n 0 0 0
lemma hi0 (n) {a : ℝ} (h : 0 < a) : HI (fun x : ℝ => x ^ n * Real.exp (-a * x ^ 2)) (gm0 n a) := by
  refine ⟨by simpa using integrable_rpow_mul_exp_neg_mul_sq h (s := n) (by linarith [n.cast_nonneg (α := ℝ)]), ?_⟩
  --> ⊢ ∫ (x : ℝ), (fun x => x ^ n * Real.exp (-a * x ^ 2)) x = gm0 n a
  rw [gm0, ← Gaussian.line_overlap (by simpa)]; /-> ⊢ … = ∫ (x : ℝ), Gaussian.line a 0 n x * Gaussian.line 0 0 0 x -/ simp [Gaussian.line]
def gm (n : ℕ) (a : ℝ) := gm0 n 1 / √a ^ (n+1)
lemma hi1 (n) {a : ℝ} (h : 0 < a) : HI (fun x : ℝ => x ^ n * Real.exp (-a * x ^ 2)) (gm n a) := by
  refine ⟨(hi0 n h).1, ?_⟩
  --> ⊢ ∫ (x : ℝ), (fun x => x ^ n * Real.exp (-a * x ^ 2)) x = gm n a
  have p := Real.sqrt_pos.2 h
  --> p : 0 < √a
  have := Measure.integral_comp_mul_left (fun x : ℝ => x^n * Real.exp (-1*x^2)) √a
  --> this : ∫ (x : ℝ), (√a * x) ^ n * Real.exp (-1 * (√a * x) ^ 2) = |(√a)⁻¹| • ∫ (y : ℝ), y ^ n * Real.exp (-1 * y ^ 2)
  rw [(hi0 n one_pos).2, abs_of_pos (inv_pos.2 p), smul_eq_mul, eq_inv_mul_iff_mul_eq₀ p.ne'] at this
  --> this : √a * ∫ (x : ℝ), (√a * x) ^ n * Real.exp (-1 * (√a * x) ^ 2) = gm0 n 1
  simp only [mul_pow, Real.sq_sqrt h.le, mul_assoc, integral_const_mul, neg_mul, one_mul] at this
  --> this : √a * (√a ^ n * ∫ (a_1 : ℝ), a_1 ^ n * Real.exp (-(a * a_1 ^ 2))) = gm0 n 1
  rw [gm, ← this, eq_div_iff (by positivity)]; simp only [neg_mul]; /-> ⊢ (∫ (x : ℝ), x ^ n * Real.exp (-(a * x ^ 2))) * √a ^ (n + 1) = √a * (√a ^ n * ∫ (a_1 : ℝ), a_1 ^ n * Real.exp (-(a * a_1 ^ 2))) -/ ring
def mom (A B C : ℝ) (i j : ℕ) := ∑ t ∈ range (j+1), (j.choose t : ℝ) * (C/B)^t * (gm (i+t) (A - C^2/B) * gm (j-t) B)
lemma hi2 {A B C : ℝ} (hB : 0 < B) (hA : 0 < A - C^2/B) (i j) :
    HI (fun p : ℝ × ℝ => p.1 ^ i * p.2 ^ j * Real.exp (-A * p.1^2 - B * p.2^2 + 2*C*p.1*p.2)) (mom A B C i j) := by
  have pr {f g : ℝ → ℝ} {u v} (a : HI f u) (b : HI g v) : HI (fun p : ℝ × ℝ => f p.1 * g p.2) (u*v) :=
    ⟨a.1.mul_prod b.1, by rw [← a.2, ← b.2]; /-> f g : ℝ → ℝ;  u v : ℝ;  a : HI f u;  b : HI g v  ⊢ ∫ (x : ℝ × ℝ), (fun p => f p.1 * g p.2) x = (∫ (x : ℝ), f x) * ∫ (x : ℝ), g x -/ exact integral_prod_mul f g⟩
  have k : HI _ (mom A B C i j) := HI.sum fun t _ => pr (hi1 _ hA) (hi1 _ hB)
  --> k : HI (fun x => ∑ i_1 ∈ range (j + 1), ↑(j.choose i_1) * (C / B) ^ i_1 * (x.1 ^ (i + i_1) * Real.exp (-(A - C ^ 2 / B) * x.1 ^ 2) * (x.2 ^ (j - i_1) * Real.exp (-B * x.2 ^ 2)))) (mom A B C i j)
  have m : MeasurePreserving (fun p : ℝ × ℝ => (p.1, p.2 - C/B*p.1)) volume volume :=
    (MeasurePreserving.id volume).skew_product (g := fun x y : ℝ => y - C/B*x) (by fun_prop) (.of_forall fun x => (measurePreserving_sub_right volume _).map_eq)
  have tr {f : ℝ × ℝ → ℝ} {v} (k : HI f v) : HI (fun p : ℝ × ℝ => f (p.1, p.2 - C/B*p.1)) v :=
    ⟨m.integrable_comp_of_integrable k.1, by rw [← integral_map m.aemeasurable (by rw [m.map_eq]; exact k.1.1), m.map_eq, k.2]⟩
  refine (tr k).of ?_
  --> ⊢ ∀ (x : ℝ × ℝ), ∑ i_1 ∈ range (j + 1), ↑(j.choose i_1) * (C / B) ^ i_1 * ((x.1, x.2 - C / B * x.1).1 ^ (i + i_1) * Real.exp (-(A - C ^ 2 / B) * (x.1, x.2 - C / B * x.1).1 ^ 2) * ((x.1, x.2 - C / B * x.1).2 ^ (j - i_1) * Real.exp (-B * (x.1, x.2 - C / B * x.1).2 ^ 2))) = x.1 ^ i * x.2 ^ j * Real.exp (-A * x.1 ^ 2 - B * x.2 ^ 2 + 2 * C * x.1 * x.2)
  rintro ⟨x,y⟩; dsimp only
  --> x y : ℝ
  --> ⊢ ∑ i_1 ∈ range (j + 1), ↑(j.choose i_1) * (C / B) ^ i_1 * (x ^ (i + i_1) * Real.exp (-(A - C ^ 2 / B) * x ^ 2) * ((y - C / B * x) ^ (j - i_1) * Real.exp (-B * (y - C / B * x) ^ 2))) = x ^ i * y ^ j * Real.exp (-A * x ^ 2 - B * y ^ 2 + 2 * C * x * y)
  rw [show y^j = (C/B*x + (y - C/B*x))^j by ring, add_pow, show -A*x^2 - B*y^2 + 2*C*x*y = -(A-C^2/B)*x^2 + -B*(y-C/B*x)^2 by field_simp; ring, Real.exp_add, mul_sum, sum_mul]
  --> ⊢ … = ∑ i_1 ∈ range (j + 1), x ^ i * ((C / B * x) ^ i_1 * (y - C / B * x) ^ (j - i_1) * ↑(j.choose i_1)) * (Real.exp (-(A - C ^ 2 / B) * x ^ 2) * Real.exp (-B * (y - C / B * x) ^ 2))
  exact sc fun t _ => by rw [mul_pow, pow_add]; /-> t : ℕ;  x✝ : t < j + 1  ⊢ ↑(j.choose t) * (C / B) ^ t * (x ^ i * x ^ t * Real.exp (-(A - C ^ 2 / B) * x ^ 2) * ((y - C / B * x) ^ (j - t) * Real.exp (-B * (y - C / B * x) ^ 2))) = x ^ i * ((C / B) ^ t * x ^ t * (y - C / B * x) ^ (j - t) * ↑(j.choose t)) * … -/ ring
lemma nsq (x : Space) : ‖x‖^2 = x 0^2 + x 1^2 + x 2^2 := by simp [EuclideanSpace.norm_sq_eq, Fin.sum_univ_three]
lemma hi6 (R : Space) {f : Fin 3 → ℝ × ℝ → ℝ} {v : Fin 3 → ℝ} (h : ∀ k, HI (f k) (v k)) :
    HI (fun y : Config 2 => ∏ k, f k (y 0 k - R k, y 1 k - R k)) (∏ k, v k) := by
  have a : MeasurePreserving (fun x : Space => (x - R).ofLp) volume volume := (PiLp.volume_preserving_ofLp (Fin 3)).comp (measurePreserving_sub_right volume R)
  have m : MeasurePreserving (fun (y : Config 2) (k : Fin 3) => (y 0 k - R k, y 1 k - R k)) volume volume :=
    ((volume_measurePreserving_arrowProdEquivProdArrow ℝ ℝ (Fin 3)).symm.comp (a.prod a)).comp (volume_preserving_finTwoArrow Space)
  have k : Integrable fun z : Fin 3 → ℝ × ℝ => ∏ k, f k (z k) := Integrable.fintype_prod fun k => (h k).1
  refine ⟨m.integrable_comp_of_integrable k, ?_⟩
  --> ⊢ ∫ (x : Config 2), (fun y => ∏ k, f k ((y 0).ofLp k - R.ofLp k, (y 1).ofLp k - R.ofLp k)) x = ∏ k, v k
  refine (integral_map m.aemeasurable (f := fun z => ∏ k, f k (z k)) (by rw [m.map_eq]; exact k.1)).symm.trans ?_
  --> ⊢ ∫ (y : (k : Fin 3) → (fun x => ℝ) k × (fun x => ℝ) k), ∏ k, f k (y k) ∂Measure.map (fun y k => …) volume = ∏ k, v k
  rw [m.map_eq, integral_fintype_prod_volume_eq_prod]; /-> ⊢ ∏ i, ∫ (x : (fun x => ℝ) i × (fun x => ℝ) i), f i x = ∏ k, v k -/ simp only [(h _).2]
def mid (R x y : Space) : ℝ := ∑ k, ((x k + y k)/2 - R k)^2
lemma hiG (R : Space) {a a' b g : ℝ} (l m : Fin 3 → ℕ) (hB : 0 < a'+b-g/4) (hA : 0 < (a+b-g/4) - (b+g/4)^2/(a'+b-g/4)) :
    HI (fun y : Config 2 => Real.exp (-b*‖y 0 - y 1‖^2 + g * mid R (y 0) (y 1)) * (gto a R l (y 0) * gto a' R m (y 1)))
    (∏ k, mom (a+b-g/4) (a'+b-g/4) (b+g/4) (l k) (m k)) := by
  refine (hi6 R fun k => hi2 hB hA (l k) (m k)).of fun y => ?_
  --> y : Config 2  ⊢ (long)
  simp only [gto, prod_mul_distrib, ← Real.exp_sum]
  rw [show ∀ a b c d e : ℝ, a*(b*c*(d*e)) = b*d*(a*c*e) by intros; ring, ← Real.exp_add, ← Real.exp_add]
  congr 2; simp only [nsq, mid, Fin.sum_univ_three, PiLp.sub_apply]; ring
lemma gto_same (a b R l m x) : gto a R l x * gto b R m x = gto (a+b) R (fun k => l k + m k) x := by
  simp only [gto, pow_add, prod_mul_distrib, neg_add, add_mul, Real.exp_add]; ring
lemma pk_eq {X} (c : X → ℕ) (n) (h : ∀ x, c x < n) : PosKernel fun x y => if c x = c y then (1:ℝ) else 0 := by
  have := posKernel_of_psd (n := n) (A := fun i j => if i = j then 1 else 0) (fun x => sum_nonneg fun i _ => sum_nonneg fun j _ => by by_cases e : i = j <;> simp [e, mul_self_nonneg]) (by simp [eq_comm]) (fun a x => if c x = a then 1 else 0)
  --> this : PosKernel fun x y => ∑ a ∈ range n, ∑ b ∈ range n, ((if c x = a then 1 else 0) * if a = b then 1 else 0) * if c y = b then 1 else 0
  convert this using 3 with x y
  --> x y : X
  --> ⊢ (if c x = c y then 1 else 0) = ∑ a ∈ range n, ∑ b ∈ range n, ((if c x = a then 1 else 0) * if a = b then 1 else 0) * if c y = b then 1 else 0
  rw [sum_eq_single_of_mem (c x) (mem_range.2 (h x)), sum_eq_single_of_mem (c y) (mem_range.2 (h y))]
  --> ⊢ (if c x = c y then 1 else 0) = ((if c x = c x then 1 else 0) * if c x = c y then 1 else 0) * if c y = c y then 1 else 0
  · simp
  --> ⊢ ∀ b ∈ range n, b ≠ c y → (((if c x = c x then 1 else 0) * if c x = b then 1 else 0) * if c y = b then 1 else 0) = 0
  all_goals intro b _ e; simp [e.symm]
lemma pk_ix {X} {n} {A : ℕ → ℕ → ℝ} (h : psd n A) (s : ∀ a b, A a b = A b a) (c : X → ℕ) : PosKernel fun x y => if c x < n ∧ c y < n then A (c x) (c y) else 0 := by
  convert posKernel_of_psd h (fun a _ b _ => s a b) (fun a x => if c x = a then 1 else 0) using 3 with x y
  --> x y : X
  --> ⊢ (if c x < n ∧ c y < n then A (c x) (c y) else 0) = ∑ a ∈ range n, ∑ b ∈ range n, (if c x = a then 1 else 0) * A a b * if c y = b then 1 else 0
  by_cases a : c x < n <;> by_cases b : c y < n <;> simp [a,b]
end My
end
end

-- Module Rad
section
noncomputable section
namespace My
open QM Finset Numerics
lemma cell {R v : ℝ → ℝ} (hR : Test R) (hv : Continuous v) {a b x y L w : ℝ} (ha : 0 ≤ a) (ab : a < b) (hw : ∀ r ∈ Set.Icc a b, w ≤ v r)
    (h : max (x^2+x) (y^2+y) + max (a*((y-x)/(b-a))) (b*((y-x)/(b-a))) ≤ L + 2*min (a^2*w) (b^2*w)) :
    (b*y*R b^2 - a*x*R a^2)/2 ≤ ∫ r in a..b, (r^2*deriv R r^2 + L*R r^2)/2 + r^2*v r*R r^2 := by
  have c := hR.smooth.continuous
  --> c : Continuous R
  have c' := hR.smooth.continuous_deriv (by simp)
  --> c' : Continuous (deriv R)
  have e : y = x + (y-x)/(b-a)*(b-a) := by rw [div_mul_cancel₀ _ (by linarith)]; /-> ⊢ y = x + (y - x) -/ ring
  generalize (y-x)/(b-a) = s at *
  --> s : ℝ;  h : max (x ^ 2 + x) (y ^ 2 + y) + max (a * s) (b * s) ≤ L + 2 * min (a ^ 2 * w) (b ^ 2 * w)
  --> e : y = x + s * (b - a)
  have d r := ((((hasDerivAt_id' r).fun_mul ((((hasDerivAt_id' r).sub_const a).const_mul s).const_add x)).fun_mul ((hR.smooth.differentiable (by simp) r).hasDerivAt.fun_pow 2)).div_const 2)
  --> d : ∀ (r : ℝ), HasDerivAt (fun x_1 => x_1 * (x + s * (x_1 - a)) * R x_1 ^ 2 / 2) (((1 * (x + s * (r - a)) + r * (s * 1)) * R r ^ 2 + r * (x + s * (r - a)) * (↑2 * R r ^ (2 - 1) * deriv R r)) / 2) r
  refine le_of_eq_of_le ?_ (intervalIntegral.sub_le_integral_of_hasDeriv_right_of_le ab.le (fun r _ => (d r).continuousAt.continuousWithinAt) (fun r _ => (d r).hasDerivWithinAt) (Continuous.integrableOn_Icc (by fun_prop)) fun r hr => ?_)
  --> ⊢ … = b * (x + s * (b - a)) * R b ^ 2 / 2 - a * (x + s * (a - a)) * R a ^ 2 / 2
  · rw [e]; /-> ⊢ (b * (x + s * (b - a)) * R b ^ 2 - a * x * R a ^ 2) / 2 = … -/ ring
  --> r : ℝ;  hr : r ∈ Set.Ioo a b
  --> ⊢ ((1 * (x + s * (r - a)) + r * (s * 1)) * R r ^ 2 + r * (x + s * (r - a)) * (↑2 * R r ^ (2 - 1) * deriv R r)) / 2 ≤ …
  obtain ⟨l,u⟩ := hr
  --> l : a < r;  u : r < b
  have q {x y z : ℝ} (a : x ≤ z) (b : z ≤ y) : z^2+z ≤ max (x^2+x) (y^2+y) := by
    rcases le_total z (-1/2) with k|k
    --> k : z ≤ -1 / 2
    · exact le_max_of_le_left (by nlinarith)
    --> k : -1 / 2 ≤ z
    · exact le_max_of_le_right (by nlinarith)
  have h1 : (x+s*(r-a))^2+(x+s*(r-a)) ≤ max (x^2+x) (y^2+y) ∧ r*s ≤ max (a*s) (b*s) := by
    clear h d
    rcases le_total 0 s with k|k
    --> k : 0 ≤ s
    · exact ⟨q (by nlinarith) (by nlinarith), le_max_of_le_right (by nlinarith)⟩
    --> k : s ≤ 0
    · exact ⟨max_comm (y^2+y) _ ▸ q (by nlinarith) (by nlinarith), le_max_of_le_left (by nlinarith)⟩
  have h2 : min (a^2*w) (b^2*w) ≤ r^2*w := by
    rcases le_total 0 w with k|k
    --> k : 0 ≤ w
    · exact min_le_of_left_le (by gcongr)
    --> k : w ≤ 0
    · exact min_le_of_right_le (mul_le_mul_of_nonpos_right (by gcongr; linarith) k)
  have := mul_le_mul_of_nonneg_left (hw r ⟨l.le,u.le⟩) (sq_nonneg r)
  --> this : r ^ 2 * w ≤ r ^ 2 * v r
  simp only [Nat.cast_ofNat, Nat.add_one_sub_one, pow_one]
  --> ⊢ (… + r * (x + s * (r - a)) * (2 * R r * deriv R r)) / 2 ≤ …
  have k : (x+s*(r-a))^2+(x+s*(r-a))+r*s ≤ L+2*(r^2*v r) := by linarith [h1.1,h1.2]
  linarith [mul_le_mul_of_nonneg_right k (sq_nonneg (R r)), sq_nonneg (r*deriv R r-(x+s*(r-a))*R r)]
lemma ric {R v : ℝ → ℝ} (hR : Test R) (hv : Continuous v) {m l : ℕ} {g x y w : ℕ → ℝ} (g0 : g 0 = 0) (gm : 0 ≤ g m) (xm : x m = 0)
    (hg : ∀ i < m, 0 ≤ g i ∧ g i < g (i+1)) (hw : ∀ i < m, ∀ r ∈ Set.Icc (g i) (g (i+1)), w i ≤ v r) (tl : ∀ r, g m ≤ r → 0 ≤ v r)
    (h : ∀ i < m, max (x i^2+x i) (y i^2+y i) + max (g i*((y i-x i)/(g (i+1)-g i))) (g (i+1)*((y i-x i)/(g (i+1)-g i))) ≤ l*(l+1) + 2*min (g i^2*w i) (g (i+1)^2*w i))
    (j : ∀ i < m, x (i+1) ≤ y i ∨ R (g (i+1)) = 0) : 0 ≤ radialEnergy (fun _ => 1) v l R := by
  have c := hR.smooth.continuous
  --> c : Continuous R
  have c' := hR.smooth.continuous_deriv (by simp)
  --> c' : Continuous (deriv R)
  let F r := (r^2*deriv R r^2 + l*(l+1)*R r^2)/2 + r^2*v r*R r^2
  have I : Integrable F := Continuous.integrable_of_hasCompactSupport (by fun_prop) (HasCompactSupport.intro (IsCompact.union hR.compact hR.compact.deriv) fun r hr => by
    --> r : ℝ;  hr : r ∉ tsupport R ∪ tsupport (deriv R)  ⊢ F r = 0
    rw [Set.mem_union, not_or] at hr; /-> hr : r ∉ tsupport R ∧ r ∉ tsupport (deriv R) -/ simp [F, image_eq_zero_of_notMem_tsupport hr.1, image_eq_zero_of_notMem_tsupport hr.2])
  have k : ∀ i ≤ m, g i*x i*R (g i)^2/2 ≤ ∫ r in (0:ℝ)..g i, F r := by
    intro i; induction i with
    --> ⊢ 0 ≤ m → g 0 * x 0 * R (g 0) ^ 2 / 2 ≤ ∫ (r : ℝ) in 0..g 0, F r
    | zero => simp [g0]
    | succ i ih =>
      --> i : ℕ;  ih : i ≤ m → g i * x i * R (g i) ^ 2 / 2 ≤ ∫ (r : ℝ) in 0..g i, F r
      --> ⊢ i + 1 ≤ m → g (i + 1) * x (i + 1) * R (g (i + 1)) ^ 2 / 2 ≤ ∫ (r : ℝ) in 0..g (i + 1), F r
      intro hi
      --> hi : i + 1 ≤ m
      rw [← intervalIntegral.integral_add_adjacent_intervals (b := g i) I.intervalIntegrable I.intervalIntegrable]
      --> ⊢ g (i + 1) * x (i + 1) * R (g (i + 1)) ^ 2 / 2 ≤ (∫ (x : ℝ) in 0..g i, F x) + ∫ (x : ℝ) in g i..g (i + 1), F x
      refine le_trans ?_ (add_le_add (ih (by omega)) (cell hR hv (hg i hi).1 (hg i hi).2 (hw i hi) (h i hi)))
      --> ⊢ … ≤ g i * x i * R (g i) ^ 2 / 2 + (g (i + 1) * y i * R (g (i + 1)) ^ 2 - g i * x i * R (g i) ^ 2) / 2
      have p := (hg i hi).1.trans (hg i hi).2.le
      --> p : 0 ≤ g (i + 1)
      have : g (i+1)*x (i+1)*R (g (i+1))^2 ≤ g (i+1)*y i*R (g (i+1))^2 := by
        rcases j i hi with k|k
        --> k : x (i + 1) ≤ y i
        · gcongr
        --> k : R (g (i + 1)) = 0
        · simp [k]
      linarith
  simp only [radialEnergy, one_mul]
  --> ⊢ 0 ≤ ∫ (r : ℝ) in Set.Ioi 0, (r ^ 2 * deriv R r ^ 2 + ↑l * (↑l + 1) * R r ^ 2) / 2 + r ^ 2 * v r * R r ^ 2
  rw [← intervalIntegral.integral_interval_add_Ioi (f := F) (b := g m) I.integrableOn I.integrableOn]
  --> ⊢ 0 ≤ (∫ (x : ℝ) in 0..g m, F x) + ∫ (x : ℝ) in Set.Ioi (g m), F x ∂volume
  exact add_nonneg (by simpa [xm] using k m le_rfl) (setIntegral_nonneg measurableSet_Ioi fun r hr => by have := tl r (le_of_lt hr); /-> r : ℝ;  hr : r ∈ Set.Ioi (g m);  this : 0 ≤ v r  ⊢ 0 ≤ F r -/ positivity)
lemma count {v : ℝ → ℝ} (hv : Continuous v) (c : Space) (L n : ℕ) (l m : ℕ → ℕ) (r : ℕ → ℝ)
    (h : ∀ k ≤ L, ∀ j < 2*k+1, ∀ R, Test R → (∀ t < n, l t = k → m t = j → R (r t) = 0) → 0 ≤ radialEnergy (fun _ => 1) v k R) (hl : ∀ t < n, l t < L) :
    FewBelow Test (form₁ fun x => v ‖x-c‖) 0 n := by
  refine IndexLE.of_conditions (isL2Form_form₁ (Weight.const 0)).test.toIsSubspace (range n) (fun t f => partialWave c (l t) (m t - l t) f (r t)) (fun t _ a f g hf hg => ?_) (by simp) fun f hf z => ?_
  --> t : ℕ;  x✝ : t ∈ range n;  a : ℝ;  f g : Space → ℝ;  hf : Test f;  hg : Test g
  --> ⊢ (fun f => partialWave c (l t) (↑(m t) - ↑(l t)) f (r t)) (a • f + g) = a * (fun f => partialWave c (l t) (↑(m t) - ↑(l t)) f (r t)) f + (fun f => partialWave c (l t) (↑(m t) - ↑(l t)) f (r t)) g
  · have I f (hf : Test f) : Integrable (fun ω : Space => solidHarmonic (l t) (m t - l t) ω * f (c + r t • ω)) solidAngle := by
      have := hf.smooth.continuous; /-> this : Continuous f -/ exact integrable_solidAngle (by fun_prop)
    simp only [partialWave]
    --> ⊢ ∫ (ω : Space), solidHarmonic (l t) (↑(m t) - ↑(l t)) ω * (a • f + g) (c + r t • ω) ∂solidAngle = a * ∫ (ω : Space), solidHarmonic (l t) (↑(m t) - ↑(l t)) ω * f (c + r t • ω) ∂solidAngle + ∫ (ω : Space), solidHarmonic (l t) (↑(m t) - ↑(l t)) ω * g (c + r t • ω) ∂solidAngle
    rw [← integral_const_mul, ← integral_add ((I f hf).const_mul a) (I g hg)]; congr 1; ext; simp; /-> ⊢ solidHarmonic (l t) (↑(m t) - ↑(l t)) x✝ * (a * f (c + r t • x✝) + g (c + r t • x✝)) = a * (solidHarmonic (l t) (↑(m t) - ↑(l t)) x✝ * f (c + r t • x✝)) + solidHarmonic (l t) (↑(m t) - ↑(l t)) x✝ * g (c + r t • x✝) -/ ring
  --> f : Space → ℝ;  hf : Test f;  z : ∀ a ∈ range n, partialWave c (l a) (↑(m a) - ↑(l a)) f (r a) = 0
  --> ⊢ 0 ≤ form₁ (fun x => v ‖x - c‖) f f - 0 * ∫ (x : Space), f x ^ 2
  have := sum_radialEnergy_le (w := fun _ => 1) (v := v) c L hf (by simp) continuous_const.locallyIntegrable (Continuous.locallyIntegrable (by fun_prop)) measurable_const hv.measurable fun R hR => h L le_rfl 0 (by omega) R hR fun t ht e => absurd e (hl t ht).ne
  --> this : ∑ l ∈ range L, ∑ m ∈ Icc (-↑l) ↑l, radialEnergy (fun x => 1) v l (partialWave c l m f) ≤ ∫ (x : Space), 1 * (gradSq f x / 2) + v ‖x - c‖ * f x ^ 2
  refine le_trans (sum_nonneg fun k hk => sum_nonneg fun j hj => ?_) (this.trans_eq (by simp [form₁, gradSq, sq, sum_div]))
  --> k : ℕ;  hk : k ∈ range L;  j : ℤ;  hj : j ∈ Icc (-↑k) ↑k
  --> ⊢ 0 ≤ radialEnergy (fun x => 1) v k (partialWave c k j f)
  rw [mem_Icc] at hj
  --> hj : -↑k ≤ j ∧ j ≤ ↑k
  refine h k (mem_range.1 hk).le (j+k).toNat (by omega) _ (test_partialWave hf _ _ _) fun t ht a b => ?_
  --> t : ℕ;  ht : t < n;  a : l t = k;  b : m t = (j + ↑k).toNat  ⊢ partialWave c k j f (r t) = 0
  convert z t (mem_range.2 ht) using 2 <;> omega
def emb (o m : ℕ) (B : ℕ → ℕ → ℝ) (i j : ℕ) := if (o ≤ i ∧ i < o+m) ∧ (o ≤ j ∧ j < o+m) then B (i-o) (j-o) else 0
lemma sum_emb {o m n} (h : o+m ≤ n) (B F : ℕ → ℕ → ℝ) : ∑ i ∈ range n, ∑ j ∈ range n, emb o m B i j * F i j = ∑ i ∈ range m, ∑ j ∈ range m, B i j * F (o+i) (o+j) := by
  have k (F : ℕ → ℝ) : ∑ i ∈ range n, (if o ≤ i ∧ i < o+m then F i else 0) = ∑ i ∈ range m, F (o+i) := by
    rw [← sum_filter, show filter _ _ = Ico o (o+m) by ext; simp; omega, sum_Ico_eq_sum_range, Nat.add_sub_cancel_left]
  have e i j : emb o m B i j * F i j = if o ≤ i ∧ i < o+m then if o ≤ j ∧ j < o+m then B (i-o) (j-o) * F i j else 0 else 0 := by rw [← ite_and, emb, ite_mul, zero_mul]
  simp only [e, sum_ite_irrel, sum_const_zero, k, Nat.add_sub_cancel_left]
def ip (f g : Space → ℝ) := ∫ x, f x * g x
lemma ipF : IsForm Trial ip := by
  have := isForm_potential (X := Space) (Weight.const 1); simp only [one_mul] at this; exact this
def lc (n : ℕ) (c : ℕ → ℝ) (u : ℕ → Space → ℝ) (x : Space) := ∑ i ∈ range n, c i * u i x
lemma lcT {n c u} (h : ∀ i < n, Trial (u i)) : Trial (lc n c u) := Trial.sum _ fun i hi => by have := h i (mem_range.1 hi); fun_prop
lemma lcR {Q} (hQ : IsForm Trial Q) {n c u} (h : ∀ i < n, Trial (u i)) {f} (hf : Trial f) : Q f (lc n c u) = ∑ i ∈ range n, c i * Q f (u i) := by
  induction n with
  --> h : ∀ i < 0, Trial (u i)  ⊢ Q f (lc 0 c u) = ∑ i ∈ range 0, c i * Q f (u i)
  | zero => have := hQ.linear f hf 1 0 0 hQ.zero hQ.zero; simp at this; /-> this : Q f 0 = 0 -/ exact this
  | succ n ih =>
    --> ih : (∀ i < n, Trial (u i)) → Q f (lc n c u) = ∑ i ∈ range n, c i * Q f (u i)
    --> h : ∀ i < n + 1, Trial (u i)  ⊢ Q f (lc (n + 1) c u) = ∑ i ∈ range (n + 1), c i * Q f (u i)
    have k i (hi : i < n) := h i (by omega)
    --> k : ∀ i < n, Trial (u i)
    rw [show lc (n+1) c u = c n • u n + lc n c u by ext; simp [lc, sum_range_succ, add_comm], hQ.linear f hf _ _ _ (h n (by omega)) (lcT k), ih k, sum_range_succ, add_comm]
lemma lcL {Q} (hQ : IsForm Trial Q) {n c u} (h : ∀ i < n, Trial (u i)) {f} (hf : Trial f) : Q (lc n c u) f = ∑ i ∈ range n, c i * Q (u i) f := by
  rw [hQ.symm _ _ (lcT h) hf, lcR hQ h hf]; /-> ⊢ ∑ i ∈ range n, c i * Q f (u i) = ∑ i ∈ range n, c i * Q (u i) f -/ exact sc fun i hi => by rw [hQ.symm _ _ hf (h i hi)]
lemma fsq {Q} (hQ : IsForm Trial Q) {f g : Space → ℝ} (hf : Trial f) (hg : Trial g) (t : ℝ) : Q (t • f + g) (t • f + g) = t^2*Q f f + 2*t*Q f g + Q g g := by
  have k := hQ.closed t f g hf hg
  rw [hQ.linear _ k _ _ _ hf hg, hQ.symm _ _ k hf, hQ.symm _ _ k hg, hQ.linear _ hf _ _ _ hf hg, hQ.linear _ hg _ _ _ hf hg, hQ.symm _ _ hg hf]; ring
lemma gprod {a b : ℝ} (ha : 0 ≤ a) (hb : 0 ≤ b) (A B x : Space) : Real.exp (-a*‖x-A‖^2) * Real.exp (-b*‖x-B‖^2) =
    Real.exp (-(a*b/(if a+b = 0 then 1 else a+b))*‖A-B‖^2) * Real.exp (-(a+b)*‖x - WithLp.toLp 2 fun k => (a*A k+b*B k)/(if a+b = 0 then 1 else a+b)‖^2) := by
  split_ifs with h
  --> h : a + b = 0
  --> ⊢ … = Real.exp (-(a * b / 1) * ‖A - B‖ ^ 2) * Real.exp (-(a + b) * ‖x - WithLp.toLp 2 fun k => (a * A.ofLp k + b * B.ofLp k) / 1‖ ^ 2)
  · simp [show a = 0 by linarith, show b = 0 by linarith]
  --> h : ¬a + b = 0
  --> ⊢ … = Real.exp (-(a * b / (a + b)) * ‖A - B‖ ^ 2) * Real.exp (-(a + b) * ‖x - WithLp.toLp 2 fun k => (a * A.ofLp k + b * B.ofLp k) / (a + b)‖ ^ 2)
  · rw [← Real.exp_add, ← Real.exp_add]; congr 1; simp only [nsq, PiLp.sub_apply]; field_simp; ring
end My
end
end

-- Module Geo
section
noncomputable section
namespace My
open QM Finset Numerics
def RP (σ ρ : Space → ℝ) (v : ℝ) := Rapid ρ ∧ ∫ x, ∫ y, ρ x * σ y / ‖x-y‖ = v
lemma RP.sum {σ n} {f : ℕ → Space → ℝ} {v c : ℕ → ℝ} (hσ : Rapid σ) (h : ∀ i < n, RP σ (f i) (v i)) : RP σ (fun x => ∑ i ∈ range n, c i * f i x) (∑ i ∈ range n, c i * v i) := by
  have k i (hi : i ∈ range n) := (h i (mem_range.1 hi)).1
  --> k : ∀ i ∈ range n, Rapid (f i)
  refine ⟨Rapid.sum _ fun i hi => by have := k i hi; fun_prop, ?_⟩
  --> ⊢ ∫ (x : Space) (y : Space), (fun x => ∑ i ∈ range n, c i * f i x) x * σ y / ‖x - y‖ = ∑ i ∈ range n, c i * v i
  have := repulsion_sum_sum (σ := fun _ => σ) (range n) (range 1) c (fun _ => 1) k fun _ _ => hσ
  --> this : ∫ (x : Space) (y : Space), ((∑ i ∈ range n, c i * f i x) * ∑ j ∈ range 1, 1 * σ y) / ‖x - y‖ = ∑ i ∈ range n, c i * ∑ j ∈ range 1, 1 * ∫ (x : Space) (y : Space), f i x * σ y / ‖x - y‖
  simp only [sum_range_one, one_mul] at this
  --> this : ∫ (x : Space) (y : Space), (∑ i ∈ range n, c i * f i x) * σ y / ‖x - y‖ = ∑ x ∈ range n, c x * ∫ (x_1 : Space) (y : Space), f x x_1 * σ y / ‖x_1 - y‖
  exact this.trans (sc fun i hi => by rw [(h i hi).2])
lemma RP.of {σ f g v} (h : RP σ f v) (e : ∀ x, f x = g x) : RP σ g v := funext e ▸ h
lemma RP.symm {σ f v} (h : RP σ f v) (k : Rapid σ) : RP f σ v :=
  ⟨k, ((posKernel_coulomb (u := fun x : {f : Space → ℝ // Rapid f} => x.1) (·.2)).symm ⟨σ,k⟩ ⟨f,h.1⟩).trans h.2⟩
def posA (a : ℕ) : Space := WithLp.toLp 2 fun k => geoA a k
lemma distA (a b) : ‖posA a - posA b‖^2 = dsqA a b := nsq _
lemma attA (y : Space) : -(geometryA.map fun n => n.1/‖y-n.2‖).sum = ∑ a ∈ range 4, -chg a * (1/‖y - posA a‖) := by
  have e a : posA a = !₂[geoA a 0, geoA a 1, geoA a 2] := by ext k; /-> k : Fin 3  ⊢ (posA a).ofLp k = !₂[geoA a 0, geoA a 1, geoA a 2].ofLp k -/ fin_cases k <;> rfl
  simp [e, geometryA, sum_range_succ, chg, geoA]; /-> ⊢ -‖y - !₂[-0.256, 0.839, -4.622]‖⁻¹ + -(4 / ‖y - !₂[64e-3, 1.928, -2.193]‖) + -(13 / ‖y - !₂[-9e-3, -0.113, 1.793]‖) + -(3 / ‖y - !₂[41e-3, -2.361, -3.306]‖) = -‖y - !₂[-0.256, 0.839, -4.622]‖⁻¹ + (-(3 * ‖y - !₂[41e-3, -2.361, -3.306]‖⁻¹) + (-(4 * ‖y - !₂[64e-3, 1.928, -2.193]‖⁻¹) + -(13 * ‖y - !₂[-9e-3, -0.113, 1.793]‖⁻¹))) -/ ring
lemma nrepA : nuclearRepulsion geometryA = repA := by
  simp [nuclearRepulsion, geometryA, repA, sum_range_succ, chg, dsqA, geoA, EuclideanSpace.norm_eq, Fin.sum_univ_three]
  norm_num only; /-> ⊢ 39 / √(6211161 / 200000) + (12 / √(19634819 / 1000000) + 3 / √(2412013 / 200000)) + (52 / √(10029603 / 500000) + 13 / √(21059769 / 500000) + 4 / √(3594181 / 500000)) = 52 / √(10029603 / 500000) + (39 / √(6211161 / 200000) + 12 / √(19634819 / 1000000)) + (13 / √(21059769 / 500000) + 4 / √(3594181 / 500000) + 3 / √(2412013 / 200000)) -/ ring
def posB (a : ℕ) : Space := WithLp.toLp 2 fun k => geoB a k
lemma distB (a b) : ‖posB a - posB b‖^2 = dsqB a b := nsq _
lemma attB (y : Space) : -(geometryB.map fun n => n.1/‖y-n.2‖).sum = ∑ a ∈ range 4, -chg a * (1/‖y - posB a‖) := by
  have e a : posB a = !₂[geoB a 0, geoB a 1, geoB a 2] := by ext k; /-> k : Fin 3  ⊢ (posB a).ofLp k = !₂[geoB a 0, geoB a 1, geoB a 2].ofLp k -/ fin_cases k <;> rfl
  simp [e, geometryB, sum_range_succ, chg, geoB]; /-> ⊢ -‖y - !₂[4.037, 1.033, 0]‖⁻¹ + -(13 / ‖y - !₂[1.252, -0.21, 0]‖) + -(4 / ‖y - !₂[-2.685, 2.303, 0]‖) + -(3 / ‖y - !₂[-3.193, -2.504, 0]‖) = -‖y - !₂[4.037, 1.033, 0]‖⁻¹ + (-(3 * ‖y - !₂[-3.193, -2.504, 0]‖⁻¹) + (-(4 * ‖y - !₂[-2.685, 2.303, 0]‖⁻¹) + -(13 * ‖y - !₂[1.252, -0.21, 0]‖⁻¹))) -/ ring
lemma nrepB : nuclearRepulsion geometryB = repB := by
  simp [nuclearRepulsion, geometryB, repB, sum_range_succ, chg, dsqB, geoB, EuclideanSpace.norm_eq, Fin.sum_univ_three]
  norm_num only; /-> ⊢ 12 / √(23365313 / 1000000) + (39 / √(25020461 / 1000000) + 3 / √(64783269 / 1000000)) + (52 / √(10907569 / 500000) + 4 / √(5849773 / 125000) + 13 / √(4650637 / 500000)) = 52 / √(10907569 / 500000) + (39 / √(25020461 / 1000000) + 12 / √(23365313 / 1000000)) + (13 / √(4650637 / 500000) + 4 / √(5849773 / 125000) + 3 / √(64783269 / 1000000)) -/ ring
end My
end
end

-- Module OneA
def OneA.Facts : Prop :=
  ((∀ «f» : ℕ, «f» < (Numerics.«nfA») → ((0 : ℝ) < (Numerics.«exA» «f»))) ∧ ((∀ «a» : ℕ, «a» < (5 : ℕ) → (∀ «i» : ℕ, «i» < (Numerics.«pnA» «a») → ((0 : ℝ) ≤ (Numerics.«peA» «a» «i»)))) ∧ (((Numerics.«pnA» (4 : ℕ)) = (1 : ℕ)) ∧ (((Numerics.«peA» (4 : ℕ) (0 : ℕ)) = (0 : ℝ)) ∧ … (the rest restates the numerics in Lean)
section
noncomputable section
namespace My
open QM Finset Numerics
def vrA (a : ℕ) (r : ℝ) := ∑ j ∈ range (pnA a), pcA a j * Real.exp (-peA a j * r^2)
def VA (a : ℕ) (x : Space) := vrA a ‖x - posA a‖
def gfA (f : ℕ) (l : ℕ → ℕ) := gto (exA f) (posA (ceA f)) fun k => l k
def dicA (d : ℕ) := lc 11 (tcA d) fun s x => VA (min s 4) x * gfA (dfA d) (tlA d s) x
def QQA (o : ℕ) (f g : Space → ℝ) := ttA o * form₁ (fun _ => 0) f g + ∑ a ∈ range 5, wwA o a * ∫ x, VA a x * (f x * g x)
def chiA (j : ℕ) := lc (rnA j) (rxA j) fun t => dicA (riA j t)
def bareA (j : ℕ) := lc (rnA j) (rxA j) fun t => dicA (dbA (riA j t))
lemma Xg_A (k f i g j t) : XgA k f i g j t = XdA k f i g j t := by
  have e m n : ∀ t, XtA m n k t = XdA k (itfA m) (itiA m) (itfA n) (itiA n) t := by
    induction m using Nat.strong_induction_on with | _ m ih =>
    --> ih : ∀ m_1 < m, ∀ (t : ℕ), XtA m_1 n k t = XdA k (itfA m_1) (itiA m_1) (itfA n) (itiA n) t
    intro t; rw [XtA]
    by_cases a : itiA m+itiA n < t
    --> a : itiA m + itiA n < t  ⊢ (long)
    · rw [if_pos a]; /-> ⊢ 0 = XdA k (itfA m) (itiA m) (itfA n) (itiA n) t -/ exact (qm_product_eq_zero a).symm
    --> a : ¬itiA m + itiA n < t  ⊢ (long)
    rw [if_neg a]
    --> ⊢ (if m = 0 then … else if itfA (m - 1) = itfA m ∧ itiA m = itiA (m - 1) + 1 then (if t = 0 then 0 else 1 / (2 * (exA (itfA m) + exA (itfA n))) * XtA (m - 1) n k (t - 1)) + exA (itfA n) * (geoA (ceA (itfA n)) k - geoA (ceA (itfA m)) k) / (exA (itfA m) + exA (itfA n)) * XtA (m - 1) n k t + (↑t + 1) * XtA (m - 1) n k (t + 1) else XdA k (itfA m) (itiA m) (itfA n) (itiA n) t) = XdA k (itfA m) (itiA m) (itfA n) (itiA n) t
    by_cases b : m = 0
    --> b : m = 0
    · rw [if_pos b]
    --> b : ¬m = 0
    rw [if_neg b]; refine ite_eq_right_iff.2 fun c => ?_
    --> c : itfA (m - 1) = itfA m ∧ itiA m = itiA (m - 1) + 1
    --> ⊢ (if t = 0 then 0 else 1 / (2 * (exA (itfA m) + exA (itfA n))) * XtA (m - 1) n k (t - 1)) + exA (itfA n) * (geoA (ceA (itfA n)) k - geoA (ceA (itfA m)) k) / (exA (itfA m) + exA (itfA n)) * XtA (m - 1) n k t + (↑t + 1) * XtA (m - 1) n k (t + 1) = XdA k (itfA m) (itiA m) (itfA n) (itiA n) t
    simp only [ih (m-1) (by omega), c.1, c.2, XdA, qm_product, Gaussian.expansion_left, Gaussian.raise]
    split_ifs <;> ring
  exact ite_eq_right_iff.2 fun c => by simp only [e, c]
section
variable (h : OneA.Facts)
include h
lemma VTA {a} (ha : a < 5) : Tempered (VA a) := by
  unfold VA vrA; refine Tempered.sum _ fun j hj => ?_
  --> j : ℕ;  hj : j ∈ range (pnA a)  ⊢ Tempered fun x => pcA a j * Real.exp (-peA a j * ‖x - posA a‖ ^ 2)
  have := tempered_gto (A := posA a) (l := 0) (h.1.2.1 a ha j (mem_range.1 hj))
  --> this : Tempered (gto (peA a j) (posA a) 0)
  unfold gto at this; simp only [Pi.zero_apply, pow_zero, prod_const_one, one_mul] at this
  --> this : Tempered fun x => Real.exp (-peA a j * ‖x - posA a‖ ^ 2)
  exact (Tempered.const _).mul this
lemma VWA {a} (ha : a < 5) : Weight (VA a) := (VTA h ha).slow.weight
lemma V4A (x) : VA 4 x = 1 := by obtain ⟨-,-,a,b,c,-⟩ := h.1; /-> a : pnA 4 = 1;  b : peA 4 0 = 0;  c : pcA 4 0 = 1 -/ simp [VA, vrA, a,b,c]
lemma epA {d} (hd : d < ndA) : 0 < exA (dfA d) := h.1.1 _ (h.1.2.2.2.2.2 d hd)
lemma dTA {d} (hd : d < ndA) : Trial (dicA d) := lcT fun s _ => (trial_gto (epA h hd)).tempered_mul (VTA h (by omega))
lemma QFA (o) : IsForm Trial (QQA o) := ((isL2Form_form₁ (Weight.const 0)).toIsForm.mul _).add (IsForm.sum isSubspace_trial fun a ha => (isForm_potential (VWA h (mem_range.1 ha))).mul _)
lemma Rd_A {f w} (hf : 0 < fqA f) (hw : w < 15) (ha : waA w < 5) (hb : wbA w < 5) (t u v) :
    ∫ x, VA (waA w) x * VA (wbA w) x * hermiteGauss (fqA f) ![t,u,v] (WithLp.toLp 2 (fun k : Fin 3 => fQA f k) - x) = RdA f w t u v := by
  have g f x k t a e : gdA f x k t (-(a+a)) e = qm_gauss_derivative t a (fQA f k-xQA x k)*e := by
    rw [gdA, gzA, gyA, neg_neg, add_self_div_two]
    --> ⊢ (if t = 0 then e else (if t = 1 then -(a + a) * (fQA f k - xQA x k) else if t = 2 then -(a + a) * (fQA f k - xQA x k) * (-(a + a) * (fQA f k - xQA x k)) + -(a + a) else if t = 3 then -(a + a) * (fQA f k - xQA x k) * (-(a + a) * (fQA f k - xQA x k) * (-(a + a) * (fQA f k - xQA x k)) + 3 * -(a + a)) else …) * e) = qm_gauss_derivative t a (fQA f k - xQA x k) * e
    generalize fQA f k-xQA x k = d
    --> d : ℝ
    --> ⊢ (if t = 0 then e else (if t = 1 then -(a + a) * d else if t = 2 then -(a + a) * d * (-(a + a) * d) + -(a + a) else if t = 3 then -(a + a) * d * (-(a + a) * d * (-(a + a) * d) + 3 * -(a + a)) else qm_gauss_derivative t a d) * e) = qm_gauss_derivative t a d * e
    have h0 : qm_gauss_derivative 0 a d = 1 := by rw [qm_gauss_derivative]; /-> ⊢ (if 0 = 0 then 1 else -2 * a * if 0 = 1 then d else d * qm_gauss_derivative (0 - 1) a d + ↑(0 - 1) * qm_gauss_derivative (0 - 2) a d) = 1 -/ simp
    have h1 := qm_gauss_derivative.eq_1 1 a d
    --> h1 : qm_gauss_derivative 1 a d = if 1 = 0 then 1 else -2 * a * if 1 = 1 then d else d * qm_gauss_derivative (1 - 1) a d + ↑(1 - 1) * qm_gauss_derivative (1 - 2) a d
    have h2 := qm_gauss_derivative.eq_1 2 a d
    --> h2 : qm_gauss_derivative 2 a d = if 2 = 0 then 1 else -2 * a * if 2 = 1 then d else d * qm_gauss_derivative (2 - 1) a d + ↑(2 - 1) * qm_gauss_derivative (2 - 2) a d
    have h3 := qm_gauss_derivative.eq_1 3 a d
    --> h3 : qm_gauss_derivative 3 a d = if 3 = 0 then 1 else -2 * a * if 3 = 1 then d else d * qm_gauss_derivative (3 - 1) a d + ↑(3 - 1) * qm_gauss_derivative (3 - 2) a d
    norm_num at h1 h2 h3
    --> h1 : qm_gauss_derivative 1 a d = -(2 * a * d)
    --> h2 : qm_gauss_derivative 2 a d = -(2 * a * (d * qm_gauss_derivative 1 a d + qm_gauss_derivative 0 a d))
    --> h3 : qm_gauss_derivative 3 a d = -(2 * a * (d * qm_gauss_derivative 2 a d + 2 * qm_gauss_derivative 1 a d))
    split_ifs <;> subst_vars <;> (try simp only [h3,h2,h1,h0]) <;> ring
  have k y (hy : 0 ≤ xqA y) : HI (fun x : Space => xcA y * (Real.exp (-xqA y*‖x - WithLp.toLp 2 fun k : Fin 3 => xQA y k‖^2) * hermiteGauss (fqA f) ![t,u,v] (WithLp.toLp 2 (fun k : Fin 3 => fQA f k) - x))) (RxA f y t u v (alA f y)) := by
    have := tempered_gto (A := WithLp.toLp 2 fun k : Fin 3 => xQA y k) (l := 0) hy
    --> this : Tempered (gto (xqA y) (WithLp.toLp 2 fun k => xQA y ↑k) 0)
    unfold gto at this; simp only [Pi.zero_apply, pow_zero, prod_const_one, one_mul] at this
    --> this : Tempered fun x => Real.exp (-xqA y * ‖x - WithLp.toLp 2 fun k => xQA y ↑k‖ ^ 2)
    refine ⟨(this.slow.weight.mul_rapid (by fun_prop (disch := assumption))).integrable.const_mul _, ?_⟩
    --> ⊢ ∫ (x : Space), … x = RxA f y t u v (alA f y)
    rw [integral_const_mul, hermiteGauss_gaussian hf hy]
    --> ⊢ xcA y * (√(Real.pi / (fqA f + xqA y)) ^ 3 * hermiteGauss (fqA f * xqA y / (fqA f + xqA y)) ![t, u, v] ((WithLp.toLp 2 fun k => fQA f ↑k) - WithLp.toLp 2 fun k => xQA y ↑k)) = RxA f y t u v (alA f y)
    simp only [RxA, g]; simp [EtA, alA, hermiteGauss, Fin.prod_univ_three, nsq]; ring
  have := HI.sum (c := fun _ => 1) fun i hi => HI.sum (c := fun _ => 1) fun j hj => k (wxA w i j) (le_of_le_of_eq (add_nonneg (h.1.2.1 _ ha i hi) (h.1.2.1 _ hb j hj)) (by simp only [xqA, h.2.1 w hw i hi j hj]))
  --> this : HI (fun x => ∑ i ∈ range (pnA (waA w)), 1 * ∑ i_1 ∈ range (pnA (wbA w)), 1 * (xcA (wxA w i i_1) * (Real.exp (-xqA (wxA w i i_1) * ‖x - WithLp.toLp 2 fun k => xQA (wxA w i i_1) ↑k‖ ^ 2) * hermiteGauss (fqA f) ![t, u, v] ((WithLp.toLp 2 fun k => fQA f ↑k) - x)))) (∑ i ∈ range (pnA (waA w)), 1 * ∑ i_1 ∈ range (pnA (wbA w)), 1 * RxA f (wxA w i i_1) t u v (alA f (wxA w i i_1)))
  simp only [one_mul] at this
  --> this : HI (fun x => ∑ x_1 ∈ range (pnA (waA w)), ∑ x_2 ∈ range (pnA (wbA w)), xcA (wxA w x_1 x_2) * (Real.exp (-xqA (wxA w x_1 x_2) * ‖x - WithLp.toLp 2 fun k => xQA (wxA w x_1 x_2) ↑k‖ ^ 2) * …)) (∑ x ∈ range (pnA (waA w)), ∑ x_1 ∈ range (pnA (wbA w)), RxA f (wxA w x x_1) t u v (alA f (wxA w x x_1)))
  refine (this.of fun x => ?_).2
  --> x : Space
  --> ⊢ ∑ x_1 ∈ range (pnA (waA w)), ∑ x_2 ∈ range (pnA (wbA w)), xcA (wxA w x_1 x_2) * (Real.exp (-xqA (wxA w x_1 x_2) * ‖x - WithLp.toLp 2 fun k => xQA (wxA w x_1 x_2) ↑k‖ ^ 2) * …) = VA (waA w) x * VA (wbA w) x * hermiteGauss (fqA f) ![t, u, v] ((WithLp.toLp 2 fun k => fQA f ↑k) - x)
  simp only [VA, vrA]; rw [sum_mul_sum]; simp only [sum_mul]
  --> ⊢ … = ∑ x_1 ∈ range (pnA (waA w)), ∑ i ∈ range (pnA (wbA w)), pcA (waA w) x_1 * Real.exp (-peA (waA w) x_1 * ‖x - posA (waA w)‖ ^ 2) * (pcA (wbA w) i * Real.exp (-peA (wbA w) i * ‖x - posA (wbA w)‖ ^ 2)) * …
  refine sc fun i hi => sc fun j hj => ?_
  --> i : ℕ;  hi : i < pnA (waA w);  j : ℕ;  hj : j < pnA (wbA w)
  --> ⊢ xcA (wxA w i j) * (Real.exp (-xqA (wxA w i j) * ‖x - WithLp.toLp 2 fun k => xQA (wxA w i j) ↑k‖ ^ 2) * …) = pcA (waA w) i * Real.exp (-peA (waA w) i * ‖x - posA (waA w)‖ ^ 2) * (pcA (wbA w) j * Real.exp (-peA (wbA w) j * ‖x - posA (wbA w)‖ ^ 2)) * …
  rw [mul_mul_mul_comm, gprod (h.1.2.1 _ ha i hi) (h.1.2.1 _ hb j hj), distA]
  simp only [xcA, xQA, xqA, h.2.1 w hw i hi j hj, mul_assoc]; rfl
lemma Gm_A {d e} (hd : d < ndA) (he : e < ndA) : ip (dicA d) (dicA e) = GmA d e := by
  have k d e (hd : d < ndA) (he : e < ndA) (l : e ≤ d) : ip (dicA d) (dicA e) = GtA d e := by
    have z (a b : ℝ) : (if a = 0 then 0 else a*b) = a*b := by simp +contextual
    simp only [GtA, if_pos l, z]
    --> ⊢ ip (dicA d) (dicA e) = ∑ x ∈ range 11, tcA d x * ∑ x_1 ∈ range 11, tcA e x_1 * IiA d x e x_1 (fpA (dfA d) (dfA e)) (widA (min x 4) (min x_1 4))
    have a := epA h hd; have b := epA h he
    --> a : 0 < exA (dfA d);  b : 0 < exA (dfA e)
    refine ((HI.sum fun s _ => HI.sum fun r _ => (?_ : HI (fun x => VA (min s 4) x * VA (min r 4) x * (gfA (dfA d) (tlA d s) x * gfA (dfA e) (tlA e r) x)) _)).of fun x => ?_).2
    swap
    --> x : Space
    --> ⊢ ∑ i ∈ range 11, tcA d i * ∑ i_1 ∈ range 11, tcA e i_1 * (VA (min i 4) x * VA (min i_1 4) x * (gfA (dfA d) (tlA d i) x * gfA (dfA e) (tlA e i_1) x)) = dicA d x * dicA e x
    · simp only [dicA, lc, sum_mul]; simp only [mul_sum]; /-> ⊢ ∑ x_1 ∈ range 11, ∑ i ∈ range 11, tcA d x_1 * (tcA e i * (VA (min x_1 4) x * VA (min i 4) x * (gfA (dfA d) (tlA d x_1) x * gfA (dfA e) (tlA e i) x))) = ∑ x_1 ∈ range 11, ∑ i ∈ range 11, tcA d x_1 * (VA (min x_1 4) x * gfA (dfA d) (tlA d x_1) x) * (tcA e i * (VA (min i 4) x * gfA (dfA e) (tlA e i) x)) -/ exact sc fun _ _ => sc fun _ _ => by ring
    --> s : ℕ;  x✝¹ : s < 11;  r : ℕ;  x✝ : r < 11
    --> ⊢ HI (fun x => VA (min s 4) x * VA (min r 4) x * (gfA (dfA d) (tlA d s) x * gfA (dfA e) (tlA e r) x)) (IiA d s e r (fpA (dfA d) (dfA e)) (widA (min s 4) (min r 4)))
    have hs : min s 4 < 5 := by omega
    have hr : min r 4 < 5 := by omega
    have w := ((VTA h hs).mul (VTA h hr)).slow.weight
    --> w : Weight fun x => VA (min s 4) x * VA (min r 4) x
    refine ⟨(w.mul_rapid (by unfold gfA; fun_prop (disch := assumption))).integrable, (gto_potential (add_pos a b) w).trans ?_⟩
    --> ⊢ (hermiteSum (exA (dfA d)) (posA (ceA (dfA d))) (fun k => tlA d s ↑k) (exA (dfA e)) (posA (ceA (dfA e))) (fun k => tlA e r ↑k) fun t => ∫ (x : Space), VA (min s 4) x * VA (min r 4) x * hermiteGauss (exA (dfA d) + exA (dfA e)) t (productCentre (exA (dfA d)) (posA (ceA (dfA d))) (exA (dfA e)) (posA (ceA (dfA e))) - x)) = IiA d s e r (fpA (dfA d) (dfA e)) (widA (min s 4) (min r 4))
    have rg x f w t u v : RgA x f w t u v = RdA f w t u v := ite_eq_right_iff.2 fun c => by simp only [RtA, c, if_true]
    simp only [IiA, Xg_A, rg]
    --> ⊢ … = ∑ x ∈ range (tlA d s 0 + tlA e r 0 + 1), XdA 0 (dfA d) (tlA d s 0) (dfA e) (tlA e r 0) x * ∑ x_1 ∈ range (tlA d s 1 + tlA e r 1 + 1), XdA 1 (dfA d) (tlA d s 1) (dfA e) (tlA e r 1) x_1 * ∑ x_2 ∈ range (tlA d s 2 + tlA e r 2 + 1), XdA 2 (dfA d) (tlA d s 2) (dfA e) (tlA e r 2) x_2 * RdA (fpA (dfA d) (dfA e)) (widA (min s 4) (min r 4)) x x_1 x_2
    refine sc fun t _ => congrArg₂ _ rfl <| sc fun u _ => congrArg₂ _ rfl <| sc fun v _ => congrArg₂ _ rfl ?_
    --> t : ℕ;  x✝² : t < (fun k => tlA d s ↑k) 0 + (fun k => tlA e r ↑k) 0 + 1;  u : ℕ
    --> x✝¹ : u < (fun k => tlA d s ↑k) 1 + (fun k => tlA e r ↑k) 1 + 1;  v : ℕ
    --> x✝ : v < (fun k => tlA d s ↑k) 2 + (fun k => tlA e r ↑k) 2 + 1
    --> ⊢ (fun t => …) ![t, u, v] = RdA (fpA (dfA d) (dfA e)) (widA (min s 4) (min r 4)) t u v
    obtain ⟨p,q⟩ := h.2.2.1 _ hs _ hr
    --> p : widA (min s 4) (min r 4) < 15
    --> q : waA (widA (min s 4) (min r 4)) = min s 4 ∧ wbA (widA (min s 4) (min r 4)) = min r 4 ∨ waA (widA (min s 4) (min r 4)) = min r 4 ∧ wbA (widA (min s 4) (min r 4)) = min s 4
    have f := h.2.2.2.1 _ (h.1.2.2.2.2.2 d hd) _ (h.1.2.2.2.2.2 e he)
    --> f : f1A (fpA (dfA d) (dfA e)) = dfA d ∧ f2A (fpA (dfA d) (dfA e)) = dfA e ∨ f1A (fpA (dfA d) (dfA e)) = dfA e ∧ f2A (fpA (dfA d) (dfA e)) = dfA d
    rw [← Rd_A h (by rcases f with f|f <;> simp only [fqA, f] <;> linarith) p (by omega) (by omega)]
    --> ⊢ … = ∫ (x : Space), VA (waA (widA (min s 4) (min r 4))) x * VA (wbA (widA (min s 4) (min r 4))) x * hermiteGauss (fqA (fpA (dfA d) (dfA e))) ![t, u, v] ((WithLp.toLp 2 fun k => fQA (fpA (dfA d) (dfA e)) ↑k) - x)
    refine congrArg (integral volume) (funext fun x => congrArg₂ _ ?_ ?_)
    --> x : Space  ⊢ VA (min s 4) x * VA (min r 4) x = …
    · rcases q with q|q <;> simp only [q, mul_comm]
    --> x : Space  ⊢ hermiteGauss (exA (dfA d) + exA (dfA e)) ![t, u, v] … = …
    · rcases f with f|f <;> simp only [fqA, fQA, f, productCentre, posA, add_comm]
  unfold GmA; split_ifs with l
  --> l : e ≤ d  ⊢ ip (dicA d) (dicA e) = GtA d e
  · exact k d e hd he l
  --> l : ¬e ≤ d  ⊢ ip (dicA d) (dicA e) = GtA e d
  · rw [ipF.symm _ _ (dTA h hd) (dTA h he)]; /-> ⊢ ip (dicA e) (dicA d) = GtA e d -/ exact k e d he hd (by omega)
lemma dic_A (d x) : dicA d x = ttA (dopA d) * (-lap (gfA (dfA d) (dpA d)) x/2) + ∑ a ∈ range 5, wwA (dopA d) a * (VA a x * gfA (dfA d) (dpA d) x) := by
  simp [dicA, lc, gfA, lap_gto, sum_range_succ, Fin.sum_univ_three, tcA, tlA, V4A h, gto, Fin.prod_univ_three]; ring
lemma cTA {j} (hj : j < 2*nkA) : Trial (chiA j) := lcT fun t ht => dTA h (h.2.2.2.2.2.1 j hj t ht).1
lemma bTA {j} (hj : j < 2*nkA) : Trial (bareA j) := lcT fun t ht => dTA h (h.2.2.2.2.1 _ (h.2.2.2.2.2.1 j hj t ht).1).1
lemma sendA {j} (hj : j < 2*nkA) {f} (hf : Trial f) : QQA (roA j) (bareA j) f = ip (chiA j) f := by
  have a := h.2.2.2.2.2.1 j hj; have b := h.2.2.2.2.1
  --> a : ∀ t < rnA j, riA j t < ndA ∧ dopA (riA j t) = roA j
  --> b : ∀ d < ndA, dbA d < ndA ∧ dopA (dbA d) = 4 ∧ dfA (dbA d) = dfA d ∧ ∀ k < 3, dpA (dbA d) k = dpA d k
  rw [bareA, chiA, lcL (QFA h _) (fun t ht => dTA h (b _ (a t ht).1).1) hf, lcL ipF (fun t ht => dTA h (a t ht).1) hf]
  --> ⊢ ∑ i ∈ range (rnA j), rxA j i * QQA (roA j) (dicA (dbA (riA j i))) f = ∑ i ∈ range (rnA j), rxA j i * ip (dicA (riA j i)) f
  refine sc fun t ht => congrArg _ ?_
  --> t : ℕ;  ht : t < rnA j  ⊢ QQA (roA j) (dicA (dbA (riA j t))) f = ip (dicA (riA j t)) f
  obtain ⟨hd,e⟩ := a t ht
  --> hd : riA j t < ndA;  e : dopA (riA j t) = roA j
  rw [← e]; generalize riA j t = d at *
  --> d : ℕ;  hd : d < ndA;  e : dopA d = roA j  ⊢ QQA (dopA d) (dicA (dbA d)) f = ip (dicA d) f
  obtain ⟨-,x,y,z⟩ := b d hd
  --> x : dopA (dbA d) = 4;  y : dfA (dbA d) = dfA d;  z : ∀ k < 3, dpA (dbA d) k = dpA d k
  have : dicA (dbA d) = gfA (dfA d) (dpA d) := by ext; /-> x✝ : Space  ⊢ dicA (dbA d) x✝ = gfA (dfA d) (dpA d) x✝ -/ simp [dic_A h, x, y, ttA, wwA, V4A h, gfA, fun k : Fin 3 => z k k.2]
  have g : Trial (gfA (dfA d) (dpA d)) := trial_gto (epA h hd)
  have l : Trial (lap (gfA (dfA d) (dpA d))) := trial_lap_gto (epA h hd)
  have I := HI.sum (c := wwA (dopA d)) fun a ha => (⟨((VWA h ha).mul_rapid (by fun_prop)).integrable, rfl⟩ : HI (fun x => VA a x * (gfA (dfA d) (dpA d) x * f x)) _)
  --> I : HI (fun x => ∑ i ∈ range 5, wwA (dopA d) i * (VA i x * (gfA (dfA d) (dpA d) x * f x))) (∑ i ∈ range 5, wwA (dopA d) i * ∫ (x : Space), (fun x => VA i x * (gfA (dfA d) (dpA d) x * f x)) x)
  rw [this, QQA, green₁ (h := fun x => -lap (gfA (dfA d) (dpA d)) x/2) [] (.const 0) g hf (by fun_prop) (fun _ _ => contDiff_gto.contDiffAt) (by simp), ← I.2, ← integral_const_mul, ← integral_add (by fun_prop) I.1]
  --> ⊢ ∫ (a : Space), ttA (dopA d) * (-lap (gfA (dfA d) (dpA d)) a / 2 * f a) + ∑ i ∈ range 5, wwA (dopA d) i * (VA i a * (gfA (dfA d) (dpA d) a * f a)) = ip (dicA d) f
  simp only [ip, dic_A h, add_mul, sum_mul, mul_assoc]
lemma CB_A {j i} (hj : j < 2*nkA) (hi : i < 2*nkA) : ip (chiA j) (bareA i) = CBA j i := by
  have a := h.2.2.2.2.2.1; have b := h.2.2.2.2.1
  --> a : ∀ j < 2 * nkA, ∀ t < rnA j, riA j t < ndA ∧ dopA (riA j t) = roA j
  --> b : ∀ d < ndA, dbA d < ndA ∧ dopA (dbA d) = 4 ∧ dfA (dbA d) = dfA d ∧ ∀ k < 3, dpA (dbA d) k = dpA d k
  rw [bareA, lcR ipF (fun t ht => dTA h (b _ (a i hi t ht).1).1) (cTA h hj)]
  --> ⊢ ∑ i_1 ∈ range (rnA i), rxA i i_1 * ip (chiA j) (dicA (dbA (riA i i_1))) = CBA j i
  refine sc fun t ht => congrArg _ ?_
  --> t : ℕ;  ht : t < rnA i  ⊢ ip (chiA j) (dicA (dbA (riA i t))) = GXA j (dbA (riA i t))
  have k := (b _ (a i hi t ht).1).1
  --> k : dbA (riA i t) < ndA
  rw [chiA, lcL ipF (fun t ht => dTA h (a j hj t ht).1) (dTA h k)]
  --> ⊢ ∑ i_1 ∈ range (rnA j), rxA j i_1 * ip (dicA (riA j i_1)) (dicA (dbA (riA i t))) = GXA j (dbA (riA i t))
  exact sc fun u hu => congrArg _ (Gm_A h (a j hj u hu).1 k)
lemma siteA {a} (ha : a < 4) {f} (hf : Trial f) : 0 ≤ QQA a f f + ∑ i ∈ range (ncA a), ip (chiA (loA a+i)) f^2 := by
  obtain ⟨-,-,-,-,-,-,⟨g0,gm,gg⟩,k,-⟩ := id h
  --> g0 : mgA 0 = 0;  gm : 0 ≤ mgA nmA;  gg : ∀ i < nmA, 0 ≤ mgA i ∧ mgA i < mgA (i + 1)
  obtain ⟨tp,tl,c,z,p⟩ := k a ha
  --> tp : 0 < thA a
  --> tl : 0 ≤ ∑ j ∈ range (pnA a), if peA a j = 0 then pcA a j else min 0 (pcA a j * Real.exp (-peA a j * mgA nmA ^ 2))
  --> c : ∀ t < ncA a, cllA a t < cLA a ∧ loA a + t < nkA ∧ roA (loA a + t) = a
  --> p : psd (ncA a) fun i j => -CBA (loA a + i) (loA a + j) - if i = j then 1 else 0
  have pe := h.1.2.1 a (by omega)
  --> pe : ∀ i < pnA a, 0 ≤ peA a i
  have cv : Continuous fun r => vrA a r/thA a := by unfold vrA; /-> ⊢ Continuous fun r => (∑ j ∈ range (pnA a), pcA a j * Real.exp (-peA a j * r ^ 2)) / thA a -/ fun_prop
  have mo {e r s : ℝ} (he : 0 ≤ e) (hr : 0 ≤ r) (l : r ≤ s) : Real.exp (-e*s^2) ≤ Real.exp (-e*r^2) := by simp only [neg_mul]; /-> ⊢ Real.exp (-(e * s ^ 2)) ≤ Real.exp (-(e * r ^ 2)) -/ gcongr
  have few := count cv (posA a) (cLA a) (ncA a) (cllA a) (cmA a) (fun t => mgA (ciA a t)) (fun l hl m hm R hR n => by
    --> l : ℕ;  hl : l ≤ cLA a;  m : ℕ;  hm : m < 2 * l + 1;  R : ℝ → ℝ;  hR : Test R
    --> n : ∀ t < ncA a, cllA a t = l → cmA a t = m → R (mgA (ciA a t)) = 0
    --> ⊢ 0 ≤ radialEnergy (fun x => 1) (fun r => vrA a r / thA a) l R
    obtain ⟨x,y,z⟩ := z l (by omega)
    --> x : zxA a l nmA = 0
    --> y : ∀ i < nmA, max (zxA a l i ^ 2 + zxA a l i) (zyA a l i ^ 2 + zyA a l i) + max (mgA i * ((zyA a l i - zxA a l i) / (mgA (i + 1) - mgA i))) (mgA (i + 1) * ((zyA a l i - zxA a l i) / (mgA (i + 1) - mgA i))) ≤ ↑l * (↑l + 1) + 2 * min (mgA i ^ 2 * vlA a i) (mgA (i + 1) ^ 2 * vlA a i)
    --> z : ∀ i < nmA, zxA a l (i + 1) ≤ zyA a l i ∨ ∀ m < 2 * l + 1, cidA a l i + m < ncA a ∧ cllA a (cidA a l i + m) = l ∧ cmA a (cidA a l i + m) = m ∧ ciA a (cidA a l i + m) = i + 1
    refine ric (w := vlA a) (x := zxA a l) (y := zyA a l) hR cv g0 gm x gg (fun i hi r hr => ?_) (fun r hr => ?_) y fun i hi => (z i hi).imp id fun k => ?_
    --> i : ℕ;  hi : i < nmA;  r : ℝ;  hr : r ∈ Set.Icc (mgA i) (mgA (i + 1))  ⊢ vlA a i ≤ vrA a r / thA a
    · refine div_le_div_of_nonneg_right (sum_le_sum fun j hj => ?_) tp.le
      --> j : ℕ;  hj : j ∈ range (pnA a)
      --> ⊢ min (pcA a j * Real.exp (-peA a j * mgA i ^ 2)) (pcA a j * Real.exp (-peA a j * mgA (i + 1) ^ 2)) ≤ pcA a j * Real.exp (-peA a j * r ^ 2)
      have e := pe j (mem_range.1 hj)
      --> e : 0 ≤ peA a j
      rcases le_total 0 (pcA a j) with s|s
      --> s : 0 ≤ pcA a j
      · exact min_le_of_right_le (mul_le_mul_of_nonneg_left (mo e ((gg i hi).1.trans hr.1) hr.2) s)
      --> s : pcA a j ≤ 0
      · exact min_le_of_left_le (mul_le_mul_of_nonpos_left (mo e (gg i hi).1 hr.1) s)
    --> r : ℝ;  hr : mgA nmA ≤ r  ⊢ 0 ≤ vrA a r / thA a
    · refine div_nonneg (tl.trans (sum_le_sum fun j hj => ?_)) tp.le
      --> j : ℕ;  hj : j ∈ range (pnA a)
      --> ⊢ (if peA a j = 0 then pcA a j else min 0 (pcA a j * Real.exp (-peA a j * mgA nmA ^ 2))) ≤ pcA a j * Real.exp (-peA a j * r ^ 2)
      split_ifs with e
      --> e : peA a j = 0  ⊢ pcA a j ≤ pcA a j * Real.exp (-peA a j * r ^ 2)
      · simp [e]
      --> e : ¬peA a j = 0
      --> ⊢ min 0 (pcA a j * Real.exp (-peA a j * mgA nmA ^ 2)) ≤ pcA a j * Real.exp (-peA a j * r ^ 2)
      rcases le_total 0 (pcA a j) with s|s
      --> s : 0 ≤ pcA a j
      · exact min_le_of_left_le (by positivity)
      --> s : pcA a j ≤ 0
      · exact min_le_of_right_le (mul_le_mul_of_nonpos_left (mo (pe j (mem_range.1 hj)) gm hr) s)
    --> i : ℕ;  hi : i < nmA
    --> k : ∀ m < 2 * l + 1, cidA a l i + m < ncA a ∧ cllA a (cidA a l i + m) = l ∧ cmA a (cidA a l i + m) = m ∧ ciA a (cidA a l i + m) = i + 1
    --> ⊢ R (mgA (i + 1)) = 0
    · obtain ⟨a,b,c,d⟩ := k m hm
      --> ha : a✝ < 4;  tp : 0 < thA a✝
      --> tl : 0 ≤ ∑ j ∈ range (pnA a✝), if peA a✝ j = 0 then pcA a✝ j else min 0 (pcA a✝ j * Real.exp (-peA a✝ j * mgA nmA ^ 2))
      --> c✝ : ∀ t < ncA a✝, cllA a✝ t < cLA a✝ ∧ loA a✝ + t < nkA ∧ roA (loA a✝ + t) = a✝
      --> p : psd (ncA a✝) fun i j => -CBA (loA a✝ + i) (loA a✝ + j) - if i = j then 1 else 0
      --> pe : ∀ i < pnA a✝, 0 ≤ peA a✝ i;  cv : Continuous fun r => vrA a✝ r / thA a✝;  hl : l ≤ cLA a✝
      --> n : ∀ t < ncA a✝, cllA a✝ t = l → cmA a✝ t = m → R (mgA (ciA a✝ t)) = 0;  x : zxA a✝ l nmA = 0
      --> y : ∀ i < nmA, max (zxA a✝ l i ^ 2 + zxA a✝ l i) (zyA a✝ l i ^ 2 + zyA a✝ l i) + max (mgA i * ((zyA a✝ l i - zxA a✝ l i) / (mgA (i + 1) - mgA i))) (mgA (i + 1) * ((zyA a✝ l i - zxA a✝ l i) / (mgA (i + 1) - mgA i))) ≤ ↑l * (↑l + 1) + 2 * min (mgA i ^ 2 * vlA a✝ i) (mgA (i + 1) ^ 2 * vlA a✝ i)
      --> z : ∀ i < nmA, zxA a✝ l (i + 1) ≤ zyA a✝ l i ∨ ∀ m < 2 * l + 1, cidA a✝ l i + m < ncA a✝ ∧ cllA a✝ (cidA a✝ l i + m) = l ∧ cmA a✝ (cidA a✝ l i + m) = m ∧ ciA a✝ (cidA a✝ l i + m) = i + 1
      --> k : ∀ m < 2 * l + 1, cidA a✝ l i + m < ncA a✝ ∧ cllA a✝ (cidA a✝ l i + m) = l ∧ cmA a✝ (cidA a✝ l i + m) = m ∧ ciA a✝ (cidA a✝ l i + m) = i + 1
      --> a : cidA a✝ l i + m < ncA a✝;  b : cllA a✝ (cidA a✝ l i + m) = l;  c : cmA a✝ (cidA a✝ l i + m) = m
      --> d : ciA a✝ (cidA a✝ l i + m) = i + 1
      rw [← d]; exact n _ a b c) fun t ht => (c t ht).1
  --> few : FewBelow Test (form₁ fun x => vrA a ‖x - posA a‖ / thA a) 0 (ncA a)
  have w := (VWA h (a := a) (by omega)).div_const (thA a)
  --> w : Weight fun x => VA a x / thA a
  have lt i (hi : i < ncA a) : loA a+i < 2*nkA := by have := c i hi; /-> this : cllA a i < cLA a ∧ loA a + i < nkA ∧ roA (loA a + i) = a -/ omega
  have s i hi f (hf : Trial f) : QQA a (bareA (loA a+i)) f = ip (chiA (loA a+i)) f := Eq.trans (by rw [(c i hi).2.2]) (sendA h (lt i hi) hf)
  refine ((QFA h a).finite_rank_le (u := fun i => bareA (loA a+i)) (d := fun _ => 1) ((fewBelow_trial w few).mono fun f hf => ⟨hf, fun k => ?_⟩) (fun i hi => bTA h (lt i hi)) (by simp) (psd_congr p fun i hi j hj => ?_) f hf).trans_eq (congrArg _ (sc fun i hi => ?_))
  --> hf✝ : Trial f✝;  k : 0 ≤ form₁ (fun x => VA a x / thA a) f f - 0 * ∫ (x : Space), f x ^ 2
  --> ⊢ 0 ≤ QQA a f f
  · refine (mul_nonneg tp.le k).trans_eq ?_
    --> ⊢ thA a * (form₁ (fun x => VA a x / thA a) f f - 0 * ∫ (x : Space), f x ^ 2) = QQA a f f
    rw [QQA, form₁_self w hf, form₁_self (.const 0) hf]
    --> ⊢ thA a * (((∫ (x : Space), gradSq f x) / 2 + ∫ (x : Space), VA a x / thA a * f x ^ 2) - 0 * ∫ (x : Space), f x ^ 2) = ttA a * ((∫ (x : Space), gradSq f x) / 2 + ∫ (x : Space), 0 * f x ^ 2) + ∑ a_1 ∈ range 5, wwA a a_1 * ∫ (x : Space), VA a_1 x * (f x * f x)
    simp [ttA, wwA, ha, ha.not_gt, show a < 5 by omega, div_mul_eq_mul_div, integral_div, ← sq]; /-> ⊢ thA a * ((∫ (x : Space), gradSq f x) / 2 + (∫ (a_1 : Space), VA a a_1 * f a_1 ^ 2) / thA a) = thA a * ((∫ (x : Space), gradSq f x) / 2) + ∫ (x : Space), VA a x * f x ^ 2 -/ field_simp
  --> i : ℕ;  hi : i < ncA a;  j : ℕ;  hj : j < ncA a
  --> ⊢ (-CBA (loA a + i) (loA a + j) - if i = j then 1 else 0) = -QQA a (bareA (loA a + i)) (bareA (loA a + j)) - if i = j then 1 else 0
  · rw [s i hi _ (bTA h (lt j hj)), CB_A h (lt i hi) (lt j hj)]
  --> i : ℕ;  hi : i < ncA a  ⊢ QQA a (bareA (loA a + i)) f ^ 2 / 1 = ip (chiA (loA a + i)) f ^ 2
  · rw [s i hi _ hf, div_one]
end
end My
end
end

-- Module Ker
def Ker.Facts : Prop :=
  (((0 : ℝ) < (Numerics.«gam»)) ∧ (∀ «j» : ℕ, «j» < (Numerics.«nK») → (((0 : ℝ) < (Numerics.«ka» «j»)) ∧ ((0 : ℝ) < (Numerics.«kc» «j»))))) ∧
  (((0 : ℕ) < (Numerics.«nG»)) ∧ (((Numerics.«fg» (0 : ℕ)) = (0 : ℝ)) ∧ (((Numerics.«fg» (Numerics.«nG»)) = (0 : ℝ)) ∧ (∀ «j» : ℕ, … (the rest restates the numerics in Lean)
section
noncomputable section
namespace My
open QM Finset Numerics
lemma mino {n r0} {a : ℝ} (c : ℝ) (h : 0 ≤ a) : Minorant r0 n (fun x => c*Real.exp (-a*x^2)) (bgs c a n) := by
  unfold bgs; by_cases e : a = 0
  --> e : a = 0
  --> ⊢ Minorant r0 n … fun r s k => if a = 0 then if k = 0 then c else 0 else qm_below_gaussian c a n r s k
  · intro r R x _ _ _ _ _; /-> r R x : ℝ;  a✝⁴ : 0 ≤ r0;  a✝³ : r0 ≤ r;  a✝² : 0 < x;  a✝¹ : r ≤ x;  a✝ : r < R → x ≤ R  ⊢ ∑ k ∈ range (n + 1), (fun r s k => …) r R k * (if r < R then (x ^ 2 - r ^ 2) / (R ^ 2 - r ^ 2) else 0) ^ k ≤ (fun x => c * Real.exp (-a * x ^ 2)) x -/ simp [e, sum_range_succ']
  --> e : ¬a = 0
  --> ⊢ Minorant r0 n … fun r s k => if a = 0 then if k = 0 then c else 0 else qm_below_gaussian c a n r s k
  · simp only [e, if_false]; /-> ⊢ Minorant r0 n (fun x => c * Real.exp (-a * x ^ 2)) fun r s k => qm_below_gaussian c a n r s k -/ exact minorant_gaussian c h
lemma goodY {n} {G C W D G' V X : ℕ → ℕ → ℝ} (hG : psd n fun i j => G' i j - sand n C G i j)
    (hV : ∀ i < n, ∀ j < n, V i j = 2 * W i j - sand n W G' i j) (hD : ∀ i < n, ∀ j < n, D i j = C j i)
    (h : psd n fun i j => sand n D V i j - X i j) : Good n G X := by
  refine good (C := C) (W := W) (fun _ _ _ _ => rfl) (fun _ _ _ _ => rfl) hD fun y => ?_
  --> y : ℕ → ℝ
  have k C G y : quad n (sand n C G) y = quad n G (fun i => ∑ a ∈ range n, y a * C a i) := (quad_conj _ _ _).symm
  have a := quad_le h y
  --> a : quad n X y ≤ quad n (sand n D V) y
  rw [k, quad_congr hV, quad_sub, k] at a
  --> a : quad n X y ≤ (quad n (fun i j => 2 * W i j) fun i => ∑ a ∈ range n, y a * D a i) - quad n G' fun i => ∑ a ∈ range n, (∑ a_1 ∈ range n, y a_1 * D a_1 a) * W a i
  change 0 ≤ quad n (fun i j => _ - X i j) y
  --> ⊢ 0 ≤ quad n (fun i j => sand n D (fun x x_1 => 2 * W x x_1 - sand n W (sand n C G) x x_1) i j - X i j) y
  rw [quad_sub, k, quad_sub, k, sub_nonneg]
  --> ⊢ quad n X y ≤ (quad n (fun x x_1 => 2 * W x x_1) fun i => ∑ a ∈ range n, y a * D a i) - quad n (sand n C G) fun i => ∑ a ∈ range n, (∑ a_1 ∈ range n, y a_1 * D a_1 a) * W a i
  exact a.trans (sub_le_sub_left (quad_le hG _) _)
lemma dom {n} {w : ℕ → ℝ} {A : ℕ → ℕ → ℝ} (h : ∀ i < n, 0 < w i ∧ ∑ j ∈ range n, (|w i*A i j*w j|+|w j*A j i*w i|)/2 ≤ 2*(w i*A i i*w i)) : psd n A := fun x =>
  (psd_of_dominant (A := fun i j => w i*A i j*w j) (fun i hi => (h i hi).2) fun i => x i/w i).trans_eq (sc fun i hi => sc fun j hj => by
    --> ⊢ x i / w i * (fun i j => w i * A i j * w j) i j * (x j / w j) = x i * A i j * x j
    have := (h i hi).1; have := (h j hj).1; dsimp only; /-> this✝ : 0 < w i;  this : 0 < w j  ⊢ x i / w i * (w i * A i j * w j) * (x j / w j) = x i * A i j * x j -/ field_simp)
def FF (r : ℝ) := ∑ j ∈ range nF, fc j * Real.exp (-fb j * r^2)
def KK (r : ℝ) := ∑ j ∈ range nK, kc j * Real.exp (-ka j * r^2)
lemma FFpos (h : Ker.Facts) (r : ℝ) (hr : 0 ≤ r) : 1/1000000000 ≤ FF r := by
  obtain ⟨-,⟨a,b,c,d⟩,e,-,m⟩ := h
  --> a : 0 < nG;  b : fg 0 = 0;  c : fg nG = 0;  d : ∀ j < nF, 0 ≤ fb j + fm0
  --> e : ∀ i < nG, 1 / 1000000000 ≤ PF (fg i) (fg (i + 1)) 0 + ∑ k ∈ range 4, min 0 (PF (fg i) (fg (i + 1)) (k + 1))
  --> m : 0 ≤ fm0 ∧ True
  refine le_on_closure (s := Set.Ioi 0) (f := fun _ => (1/1000000000:ℝ)) (g := FF) (fun x hx => ?_) (by fun_prop) (by unfold FF; fun_prop) (by simpa using hr)
  --> x : ℝ;  hx : x ∈ Set.Ioi 0  ⊢ 1 / 1000000000 ≤ FF x
  have := (Minorant.sum fun j hj => mino (n := 4) (fc j) (d j hj)).le (g := fg) e a b.ge hx (b.le.trans (le_of_lt hx)) (.inl c)
  --> this : 1 / 1000000000 ≤ ∑ j ∈ range nF, fc j * Real.exp (-(fb j + fm0) * x ^ 2)
  refine this.trans ((le_mul_of_one_le_right (by linarith) (Real.one_le_exp (x := fm0*x^2) (mul_nonneg (by first | exact m | exact m.1) (sq_nonneg _)))).trans_eq ?_)
  --> ⊢ (∑ j ∈ range nF, fc j * Real.exp (-(fb j + fm0) * x ^ 2)) * Real.exp (fm0 * x ^ 2) = FF x
  rw [sum_mul]; /-> ⊢ ∑ i ∈ range nF, fc i * Real.exp (-(fb i + fm0) * x ^ 2) * Real.exp (fm0 * x ^ 2) = FF x -/ exact sc fun _ _ => by rw [mul_assoc, ← Real.exp_add]; congr 2; /-> x✝¹ : ℕ;  x✝ : x✝¹ < nF  ⊢ -(fb x✝¹ + fm0) * x ^ 2 + fm0 * x ^ 2 = -fb x✝¹ * x ^ 2 -/ ring
lemma FFle (h : Ker.Facts) (r : ℝ) (hr : 0 < r) : 1 / FF r ≤ 1/r - KK r := by
  have p : 0 < FF r := lt_of_lt_of_le (by norm_num) (FFpos h r hr.le)
  obtain ⟨-,⟨a,b,c,-⟩,-,e,-⟩ := h
  --> a : 0 < nG;  b : fg 0 = 0;  c : fg nG = 0
  --> e : ∀ i < nG, 0 ≤ fm i ∧ 0 ≤ fg i ∧ (∀ j < nF, 0 ≤ fb j + fm i + fal i ^ 2 / 2 ∧ ∀ t < nK, 0 ≤ fb j + fm i + ka t) ∧ 0 ≤ PW i (fg i) (fg (i + 1)) 0 + ∑ k ∈ range 4, min 0 (PW i (fg i) (fg (i + 1)) (k + 1))
  obtain ⟨i,hi,l,u⟩ : ∃ i < nG, fg i ≤ r ∧ (fg (i+1) = 0 ∨ r ≤ fg (i+1)) := by
    by_contra! k
    --> k : ∀ i < nG, fg i ≤ r → fg (i + 1) ≠ 0 ∧ fg (i + 1) < r  ⊢ False
    have t : ∀ i < nG, fg i ≤ r := by
      intro i; induction i with
      --> ⊢ 0 < nG → fg 0 ≤ r
      | zero => intro; linarith
      --> i : ℕ;  ih : i < nG → fg i ≤ r  ⊢ i + 1 < nG → fg (i + 1) ≤ r
      | succ i ih => intro; /-> a✝ : i + 1 < nG -/ exact (k i (by omega) (ih (by omega))).2.le
    exact (k (nG-1) (by omega) (t _ (by omega))).1 (by rwa [Nat.sub_add_cancel a])
  obtain ⟨e1,e2,e3,e4⟩ := e i hi
  --> e1 : 0 ≤ fm i;  e2 : 0 ≤ fg i
  --> e3 : ∀ j < nF, 0 ≤ fb j + fm i + fal i ^ 2 / 2 ∧ ∀ t < nK, 0 ≤ fb j + fm i + ka t
  --> e4 : 0 ≤ PW i (fg i) (fg (i + 1)) 0 + ∑ k ∈ range 4, min 0 (PW i (fg i) (fg (i + 1)) (k + 1))
  have := ((mino (n := 4) (-1) e1).add (Minorant.sum fun j hj => (mino (fc j*(fal i*Real.exp (1/2))) (e3 j hj).1).add (.sum fun t ht => mino (-(fc j*kc t)) ((e3 j hj).2 t ht)))).le (g := fun k => fg (i+k)) (m := 1) (B := 0) (fun k hk => by obtain rfl : k = 0 := (by omega); exact e4) one_pos e2 hr l u
  --> this : 0 ≤ -1 * Real.exp (-fm i * r ^ 2) + ∑ j ∈ range nF, (fc j * (fal i * Real.exp (1 / 2)) * Real.exp (-(fb j + fm i + fal i ^ 2 / 2) * r ^ 2) + ∑ j_1 ∈ range nK, -(fc j * kc j_1) * Real.exp (-(fb j + fm i + ka j_1) * r ^ 2))
  have k : ∑ j ∈ range nF, (fc j*(fal i*Real.exp (1/2))*Real.exp (-(fb j+fm i+fal i^2/2)*r^2) + ∑ t ∈ range nK, -(fc j*kc t)*Real.exp (-(fb j+fm i+ka t)*r^2)) = FF r * (fal i*Real.exp (1/2 + -(fal i^2/2)*r^2) - KK r) * Real.exp (-fm i*r^2) := by
    simp only [FF, sum_mul]; refine sc fun _ _ => ?_
    --> x✝ : x✝¹ < nF
    --> ⊢ fc x✝¹ * (fal i * Real.exp (1 / 2)) * Real.exp (-(fb x✝¹ + fm i + fal i ^ 2 / 2) * r ^ 2) + ∑ t ∈ range nK, -(fc x✝¹ * kc t) * Real.exp (-(fb x✝¹ + fm i + ka t) * r ^ 2) = fc x✝¹ * Real.exp (-fb x✝¹ * r ^ 2) * … * Real.exp (-fm i * r ^ 2)
    rw [mul_sub, sub_mul, sub_eq_add_neg, KK, mul_sum, sum_mul, ← sum_neg_distrib]
    --> ⊢ … = fc x✝¹ * Real.exp (-fb x✝¹ * r ^ 2) * (fal i * …) * Real.exp (-fm i * r ^ 2) + ∑ x ∈ range nK, -(fc x✝¹ * Real.exp (-fb x✝¹ * r ^ 2) * (kc x * Real.exp (-ka x * r ^ 2)) * Real.exp (-fm i * r ^ 2))
    refine congrArg₂ _ ?_ (sc fun _ _ => ?_) <;> simp only [neg_add, add_mul, Real.exp_add] <;> ring
  rw [k, ← add_mul] at this
  --> this : 0 ≤ (-1 + FF r * (fal i * Real.exp (1 / 2 + -(fal i ^ 2 / 2) * r ^ 2) - KK r)) * Real.exp (-fm i * r ^ 2)
  have := nonneg_of_mul_nonneg_left this (Real.exp_pos _)
  --> this : 0 ≤ -1 + FF r * (fal i * Real.exp (1 / 2 + -(fal i ^ 2 / 2) * r ^ 2) - KK r)
  have t : fal i*Real.exp (1/2 + -(fal i^2/2)*r^2) ≤ 1/r := by
    rw [le_div_iff₀ hr, mul_right_comm, ← le_div_iff₀ (Real.exp_pos _), one_div (Real.exp _), ← Real.exp_neg]
    --> ⊢ fal i * r ≤ Real.exp (-(1 / 2 + -(fal i ^ 2 / 2) * r ^ 2))
    refine le_trans ?_ (Real.add_one_le_exp _); /-> ⊢ fal i * r ≤ -(1 / 2 + -(fal i ^ 2 / 2) * r ^ 2) + 1 -/ linarith [sq_nonneg (fal i*r-1)]
  rw [div_le_iff₀ p]; /-> ⊢ 1 ≤ (1 / r - KK r) * FF r -/ linarith [mul_le_mul_of_nonneg_left t p.le]
def Dn (R : Space) (ρ : ℝ) (y : Config 2) := FF ‖y 0 - y 1‖ * (1 + 2 * Real.exp (gam * (mid R (y 0) (y 1) - ρ)))
lemma Dnpos (h : Ker.Facts) (R ρ y) : 1/1000000000 ≤ Dn R ρ y := by
  have := FFpos h _ (norm_nonneg (y 0 - y 1))
  --> this : 1 / 1000000000 ≤ FF ‖y 0 - y 1‖
  exact this.trans (le_mul_of_one_le_right (by linarith) (le_add_of_nonneg_right (by positivity)))
lemma Dnw (h : Ker.Facts) (R ρ) {n} (f : Config n → Config 2) (hf : Continuous f) : Weight fun y => (Dn R ρ (f y))⁻¹ := by
  refine (Weight.const (1/1000000000)⁻¹).mono (Measurable.aestronglyMeasurable (Measurable.inv (Continuous.measurable ?_))) fun y => ?_
  --> ⊢ Continuous fun y => Dn R ρ (f y)
  · unfold Dn FF mid; /-> ⊢ Continuous fun y => (∑ j ∈ range nF, fc j * Real.exp (-fb j * ‖f y 0 - f y 1‖ ^ 2)) * (1 + 2 * Real.exp (gam * (∑ k, (((f y 0).ofLp k + (f y 1).ofLp k) / 2 - R.ofLp k) ^ 2 - ρ))) -/ fun_prop
  --> y : Config n  ⊢ |(Dn R ρ (f y))⁻¹| ≤ (1 / 1000000000)⁻¹
  have := Dnpos h R ρ (f y)
  --> this : 1 / 1000000000 ≤ Dn R ρ (f y)
  rw [abs_inv, abs_of_pos (by linarith)]; /-> ⊢ (Dn R ρ (f y))⁻¹ ≤ (1 / 1000000000)⁻¹ -/ exact inv_anti₀ (by norm_num) this
lemma split (h : Ker.Facts) {A B C : Space} {a b c : ℝ} (ab : 2*(a+b) ≤ ‖A-B‖^2) (ac : 2*(a+c) ≤ ‖A-C‖^2) (bc : 2*(b+c) ≤ ‖B-C‖^2) {x y : Space} (ne : x ≠ y) :
    KK ‖x-y‖ + ((Dn A a ![x,y])⁻¹ + (Dn B b ![x,y])⁻¹ + (Dn C c ![x,y])⁻¹) ≤ 1/‖x-y‖ := by
  let u A a := Real.exp (gam*(mid A x y - a))
  have k {A B a b} (ab : 2*(a+b) ≤ ‖A-B‖^2) : 1 ≤ u A a * u B b := by
    rw [← Real.exp_add, ← mul_add]; refine Real.one_le_exp (mul_nonneg h.1.1.le ?_)
    --> ⊢ 0 ≤ mid A x y - a + (mid B x y - b)
    simp only [nsq, mid, Fin.sum_univ_three, PiLp.sub_apply] at ab ⊢
    --> ab : 2 * (a + b) ≤ (A.ofLp 0 - B.ofLp 0) ^ 2 + (A.ofLp 1 - B.ofLp 1) ^ 2 + (A.ofLp 2 - B.ofLp 2) ^ 2
    --> ⊢ 0 ≤ ((x.ofLp 0 + y.ofLp 0) / 2 - A.ofLp 0) ^ 2 + ((x.ofLp 1 + y.ofLp 1) / 2 - A.ofLp 1) ^ 2 + ((x.ofLp 2 + y.ofLp 2) / 2 - A.ofLp 2) ^ 2 - a + (((x.ofLp 0 + y.ofLp 0) / 2 - B.ofLp 0) ^ 2 + ((x.ofLp 1 + y.ofLp 1) / 2 - B.ofLp 1) ^ 2 + ((x.ofLp 2 + y.ofLp 2) / 2 - B.ofLp 2) ^ 2 - b)
    have t k := sq_nonneg (x k+y k-A k-B k)
    --> t : ∀ (k : Fin 3), 0 ≤ (x.ofLp k + y.ofLp k - A.ofLp k - B.ofLp k) ^ 2
    linarith [t 0, t 1, t 2]
  have t {a b c : ℝ} (ha : 0<a) (hb : 0<b) (hc : 0<c) (x : 1≤a*b) (y : 1≤a*c) (z : 1≤b*c) : (1+2*a)⁻¹+(1+2*b)⁻¹+(1+2*c)⁻¹ ≤ 1 := by
    have : 2 ≤ a+b := by nlinarith [sq_nonneg (a-b)]
    field_simp
    --> ⊢ (1 + 2 * b + (1 + 2 * a)) * (1 + 2 * c) + (1 + 2 * a) * (1 + 2 * b) ≤ (1 + 2 * a) * (1 + 2 * b) * (1 + 2 * c)
    linarith [mul_le_mul_of_nonneg_left x hc.le, mul_le_mul_of_nonneg_left y hb.le, mul_le_mul_of_nonneg_left z ha.le]
  have p : 0 < FF ‖x-y‖ := lt_of_lt_of_le (by norm_num) (FFpos h _ (norm_nonneg _))
  have := mul_le_mul_of_nonneg_left (t (Real.exp_pos _) (Real.exp_pos _) (Real.exp_pos _) (k ab) (k ac) (k bc)) (inv_pos.2 p).le
  --> this : (FF ‖x - y‖)⁻¹ * ((1 + 2 * Real.exp (gam * (mid A x y - a)))⁻¹ + (1 + 2 * Real.exp (gam * (mid B x y - b)))⁻¹ + (1 + 2 * Real.exp (gam * (mid C x y - c)))⁻¹) ≤ (FF ‖x - y‖)⁻¹ * 1
  have l := FFle h _ (norm_pos_iff.2 (sub_ne_zero.2 ne))
  --> l : 1 / FF ‖x - y‖ ≤ 1 / ‖x - y‖ - KK ‖x - y‖
  simp only [Dn, Matrix.cons_val_zero, Matrix.cons_val_one, mul_inv, one_div] at l ⊢; /-> l : (FF ‖x - y‖)⁻¹ ≤ ‖x - y‖⁻¹ - KK ‖x - y‖  ⊢ KK ‖x - y‖ + ((FF ‖x - y‖)⁻¹ * (1 + 2 * Real.exp (gam * (mid A x y - a)))⁻¹ + (FF ‖x - y‖)⁻¹ * (1 + 2 * Real.exp (gam * (mid B x y - b)))⁻¹ + (FF ‖x - y‖)⁻¹ * (1 + 2 * Real.exp (gam * (mid C x y - c)))⁻¹) ≤ ‖x - y‖⁻¹ -/ linarith
end My
end
end

-- Module At0
def At0.Facts : Prop :=
  (∀ «w» : ℕ, «w» < (3 : ℕ) → (∀ «L» : ℕ, «L» < (Numerics.«nL0») → (Numerics.psd (Numerics.«zn0» «L») fun «u» «v» : ℕ => (Numerics.«Zt0» «w» «L» (max «u» «v») (min «u» «v»))))) ∧
  (∀ «e» : ℕ, «e» < (Numerics.«nE0») → (∀ «f» : ℕ, «f» < (Numerics.«nE0») → (∀ «k» : ℕ, «k» < … (the rest restates the numerics in Lean)
section
noncomputable section
namespace My
open QM Finset Numerics
def ph0 (R : Space) (p : ℕ) : Space → ℝ := if p < M0 then fun x => ∑ t ∈ range (cn0 p), co0 p t * gto (ea0 p) R (fun k => pw0 p t k) x else fun _ => 0
lemma pk0 (h : At0.Facts) : ∀ w < 3, PK (Z0 w) := by
  intro w hw
  --> w : ℕ;  hw : w < 3
  have : ∀ L ≤ nL0, PK fun p q r s => Zr0 w p q r s L := by
    intro L; induction L with
    --> ⊢ 0 ≤ nL0 → PK fun p q r s => Zr0 w p q r s 0
    | zero => intro; /-> a✝ : 0 ≤ nL0 -/ exact (PosKernel.const le_rfl).congr fun _ _ => by dsimp only; rw [Zr0]; /-> x✝¹ x✝ : ℕ × ℕ  ⊢ 0 = if 0 = 0 then 0 else if zi0 (0 - 1) (sh0 x✝¹.1) (sh0 x✝¹.2) < zn0 (0 - 1) ∧ zi0 (0 - 1) (sh0 x✝.1) (sh0 x✝.2) < zn0 (0 - 1) then Zr0 w x✝¹.1 x✝¹.2 x✝.1 x✝.2 (0 - 1) + Zk0 w x✝¹.1 x✝¹.2 x✝.1 x✝.2 (0 - 1) else Zr0 w x✝¹.1 x✝¹.2 x✝.1 x✝.2 (0 - 1) -/ simp
    | succ L ih =>
      --> L : ℕ;  ih : L ≤ nL0 → PK fun p q r s => Zr0 w p q r s L
      --> ⊢ L + 1 ≤ nL0 → PK fun p q r s => Zr0 w p q r s (L + 1)
      intro hL
      --> hL : L + 1 ≤ nL0
      refine (PosKernel.add (ih (by omega)) ((pk_ix (h.1 w hw L hL) (fun a b => by rw [max_comm, min_comm]) fun x : ℕ × ℕ => zi0 L (sh0 x.1) (sh0 x.2)).mul (PosKernel.sum (s := range (2*(L/2)+1)) fun m _ => posKernel_rank_one fun x : ℕ × ℕ => cg0 (L/2) (lm0 x.1) (lm0 x.2) m))).congr fun x y => ?_
      --> x y : ℕ × ℕ  ⊢ (long)
      dsimp only
      --> ⊢ Zr0 w x.1 x.2 y.1 y.2 L + (if zi0 L (sh0 x.1) (sh0 x.2) < zn0 L ∧ zi0 L (sh0 y.1) (sh0 y.2) < zn0 L then Zt0 w L (max (zi0 L (sh0 x.1) (sh0 x.2)) (zi0 L (sh0 y.1) (sh0 y.2))) (min (zi0 L (sh0 x.1) (sh0 x.2)) (zi0 L (sh0 y.1) (sh0 y.2))) else 0) * ∑ a ∈ range (2 * (L / 2) + 1), cg0 (L / 2) (lm0 x.1) (lm0 x.2) a * cg0 (L / 2) (lm0 y.1) (lm0 y.2) a = Zr0 w x.1 x.2 y.1 y.2 (L + 1)
      conv_rhs => rw [Zr0]
      --> ⊢ … = if L + 1 = 0 then 0 else if zi0 (L + 1 - 1) (sh0 x.1) (sh0 x.2) < zn0 (L + 1 - 1) ∧ zi0 (L + 1 - 1) (sh0 y.1) (sh0 y.2) < zn0 (L + 1 - 1) then Zr0 w x.1 x.2 y.1 y.2 (L + 1 - 1) + Zk0 w x.1 x.2 y.1 y.2 (L + 1 - 1) else Zr0 w x.1 x.2 y.1 y.2 (L + 1 - 1)
      simp only [Nat.add_sub_cancel, Nat.succ_ne_zero, if_false]
      --> ⊢ … = if zi0 L (sh0 x.1) (sh0 x.2) < zn0 L ∧ zi0 L (sh0 y.1) (sh0 y.2) < zn0 L then Zr0 w x.1 x.2 y.1 y.2 L + Zk0 w x.1 x.2 y.1 y.2 L else Zr0 w x.1 x.2 y.1 y.2 L
      split_ifs
      --> h✝ : zi0 L (sh0 x.1) (sh0 x.2) < zn0 L ∧ zi0 L (sh0 y.1) (sh0 y.2) < zn0 L
      --> ⊢ Zr0 w x.1 x.2 y.1 y.2 L + … * … = …
      · rfl
      --> h✝ : ¬(zi0 L (sh0 x.1) (sh0 x.2) < zn0 L ∧ zi0 L (sh0 y.1) (sh0 y.2) < zn0 L)
      --> ⊢ Zr0 w x.1 x.2 y.1 y.2 L + 0 * … = Zr0 w x.1 x.2 y.1 y.2 L
      · simp
  exact ((pk_eq (fun x : ℕ × ℕ => cl0 x.1 x.2 % 8) 8 fun _ => by omega).mul (this _ le_rfl)).congr fun _ _ => by simp [Z0]
lemma good0 (h : At0.Facts) (b) (hb : b < 8) : Good (bn0 b) (fun i j => G0 (bP0 b i) (bQ0 b i) (bP0 b j) (bQ0 b j)) (fun i j => XX Z0 (bP0 b i) (bQ0 b i) (bP0 b j) (bQ0 b j) + XX Z0 (bQ0 b i) (bP0 b i) (bQ0 b j) (bP0 b j)) := by
  obtain ⟨-,-,-,-,-,-,-,a,p,-⟩ := h
  --> p : ∀ b < 8, (∀ i < bn0 b, 0 < Tw0 (bo0 b + i) ∧ ∑ j ∈ range (bn0 b), (|Tu0 b i j| + |Tu0 b j i|) / 2 ≤ 2 * Tu0 b i i) ∧ psd (bn0 b) fun i j => ∑ t ∈ range (Dn0 (bo0 b + j)), Dv0 (bo0 b + j) t * Tf0 (bo0 b + i) (Di0 (bo0 b + j) t) - (Xx0 (bP0 b i) (bQ0 b i) (bP0 b j) (bQ0 b j) + Xx0 (bQ0 b i) (bP0 b i) (bQ0 b j) (bP0 b j))
  replace a := a b hb
  have r i hi := (a i hi).1
  --> r : ∀ i < bn0 b, rb0 (bo0 b + i) = b
  refine goodY (C := dn (fun i => Cn0 (bo0 b+i)) (fun i => Ci0 (bo0 b+i)) (fun i => Cv0 (bo0 b+i))) (D := dn (fun i => Dn0 (bo0 b+i)) (fun i => Di0 (bo0 b+i)) (fun i => Dv0 (bo0 b+i)))
    (W := dn (fun i => Wn0 (bo0 b+i)) (fun i t => Ws0 (bo0 b+i)+t) (fun i => Wv0 (bo0 b+i))) (G' := Ty0 b) (V := fun i j => Te0 (bo0 b+j) i) (psd_congr (dom (w := fun i => Tw0 (bo0 b+i)) (A := fun i j => Ty0 b i j-Tc0 (bo0 b+j) i) (p b hb).1) fun i hi j hj => congrArg _ ?_) (fun i hi j hj => ?_) (fun i hi => (a i hi).2.2.2.2) (psd_congr (p b hb).2 fun i hi j hj => ?_)
  --> i : ℕ;  hi : i < bn0 b;  j : ℕ;  hj : j < bn0 b
  --> ⊢ Tc0 (bo0 b + j) i = sand (bn0 b) (dn (fun i => Cn0 (bo0 b + i)) (fun i => Ci0 (bo0 b + i)) fun i => Cv0 (bo0 b + i)) … i j
  · rw [← ap_sand _ (fun i hi => (a i hi).2.1) _ i hi j hj, Tc0, r j hj, if_pos hi]
    --> ⊢ ∑ t ∈ range (Cn0 (bo0 b + j)), Cv0 (bo0 b + j) t * Tb0 (bo0 b + i) (Ci0 (bo0 b + j) t) = ap (fun i => Cn0 (bo0 b + i)) (fun i => Ci0 (bo0 b + i)) (fun i => Cv0 (bo0 b + i)) j fun b_1 => ap (fun i => Cn0 (bo0 b + i)) (fun i => Ci0 (bo0 b + i)) (fun i => Cv0 (bo0 b + i)) i fun a => G0 (bP0 b a) (bQ0 b a) (bP0 b b_1) (bQ0 b b_1)
    refine sc fun t ht => congrArg _ ?_
    --> t : ℕ;  ht : t < Cn0 (bo0 b + j)
    --> ⊢ Tb0 (bo0 b + i) (Ci0 (bo0 b + j) t) = (fun b_1 => …) ((fun i => Ci0 (bo0 b + i)) j t)
    have k := (a j hj).2.1 t ht
    --> k : Ci0 (bo0 b + j) t < bn0 b
    rw [Tb0, r i hi, if_pos k]; refine sc fun u hu => congrArg _ ?_
    --> u : ℕ;  hu : u < Cn0 (bo0 b + i)
    --> ⊢ Ta0 (bo0 b + Ci0 (bo0 b + j) t) (Ci0 (bo0 b + i) u) = (fun a => G0 (bP0 b a) (bQ0 b a) (bP0 b ((fun i => Ci0 (bo0 b + i)) j t)) (bQ0 b ((fun i => Ci0 (bo0 b + i)) j t))) ((fun i => Ci0 (bo0 b + i)) i u)
    rw [Ta0, r _ k, if_pos ((a i hi).2.1 u hu), Nat.add_sub_cancel_left]
  --> i : ℕ;  hi : i < bn0 b;  j : ℕ;  hj : j < bn0 b
  --> ⊢ Te0 (bo0 b + j) i = 2 * dn (fun i => Wn0 (bo0 b + i)) (fun i t => Ws0 (bo0 b + i) + t) (fun i => Wv0 (bo0 b + i)) i j - sand (bn0 b) (dn (fun i => Wn0 (bo0 b + i)) (fun i t => Ws0 (bo0 b + i) + t) fun i => Wv0 (bo0 b + i)) (Ty0 b) i j
  · rw [← ap_sand _ (fun i hi t ht => ((a i hi).2.2.2.1 t ht).1) _ i hi j hj, Te0, r j hj, if_pos hi, Nat.add_sub_cancel_left]
    refine congrArg₂ _ (congrArg _ ?_) ?_
    --> ⊢ (if Ws0 (bo0 b + i) ≤ j ∧ j < Ws0 (bo0 b + i) + Wn0 (bo0 b + i) then Wv0 (bo0 b + i) (j - Ws0 (bo0 b + i)) else 0) = …
    · simp only [dn]; split_ifs with c
      --> c : Ws0 (bo0 b + i) ≤ j ∧ j < Ws0 (bo0 b + i) + Wn0 (bo0 b + i)
      --> ⊢ … = ∑ x ∈ range (Wn0 (bo0 b + i)), if Ws0 (bo0 b + i) + x = j then Wv0 (bo0 b + i) x else 0
      · rw [sum_eq_single_of_mem (j - Ws0 (bo0 b+i)) (mem_range.2 (by omega)) fun _ _ _ => if_neg (by omega), if_pos (by omega)]
      --> c : ¬(Ws0 (bo0 b + i) ≤ j ∧ j < Ws0 (bo0 b + i) + Wn0 (bo0 b + i))
      --> ⊢ 0 = ∑ x ∈ range (Wn0 (bo0 b + i)), if Ws0 (bo0 b + i) + x = j then Wv0 (bo0 b + i) x else 0
      · exact (sum_eq_zero fun t ht => if_neg (by rw [mem_range] at ht; omega)).symm
    --> ⊢ (if Ws0 (bo0 b + i) = Ws0 (bo0 b + j) then ∑ t ∈ range (Wn0 (bo0 b + j)), Wv0 (bo0 b + j) t * Td0 (bo0 b + i) (Ws0 (bo0 b + j) + t) else 0) = ap (fun i => Wn0 (bo0 b + i)) (fun i => HAdd.hAdd (Ws0 (bo0 b + i))) (fun i => Wv0 (bo0 b + i)) j fun b_1 => ap (fun i => Wn0 (bo0 b + i)) (fun i => HAdd.hAdd (Ws0 (bo0 b + i))) (fun i => Wv0 (bo0 b + i)) i fun a => Ty0 b a b_1
    have wi t ht := ((a i hi).2.2.2.1 t ht).2
    --> wi : ∀ t < Wn0 (bo0 b + i), Ws0 (bo0 b + (Ws0 (bo0 b + i) + t)) = Ws0 (bo0 b + i)
    have wj := (a j hj).2.2.2.1
    --> wj : ∀ t < Wn0 (bo0 b + j), Ws0 (bo0 b + j) + t < bn0 b ∧ Ws0 (bo0 b + (Ws0 (bo0 b + j) + t)) = Ws0 (bo0 b + j)
    by_cases c : Ws0 (bo0 b+i) = Ws0 (bo0 b+j)
    --> c : Ws0 (bo0 b + i) = Ws0 (bo0 b + j)
    · rw [if_pos c]; refine sc fun t ht => congrArg _ ?_
      --> t : ℕ;  ht : t < Wn0 (bo0 b + j)  ⊢ … = (fun b_1 => …) ((fun i => HAdd.hAdd (Ws0 (bo0 b + i))) j t)
      rw [Td0, r i hi, if_pos ⟨(wj t ht).1, c.trans (wj t ht).2.symm⟩]; /-> ⊢ ∑ t_1 ∈ range (Wn0 (bo0 b + i)), Wv0 (bo0 b + i) t_1 * Ty0 b (Ws0 (bo0 b + i) + t_1) (Ws0 (bo0 b + j) + t) = … -/ rfl
    --> c : ¬Ws0 (bo0 b + i) = Ws0 (bo0 b + j)
    · rw [if_neg c]; symm
      --> ⊢ (ap (fun i => Wn0 (bo0 b + i)) … (fun i => Wv0 (bo0 b + i)) j …) = 0
      refine sum_eq_zero fun t ht => mul_eq_zero_of_right _ <| sum_eq_zero fun u hu => mul_eq_zero_of_right _ <| if_neg ?_
      --> t : ℕ;  ht : t ∈ range ((fun i => Wn0 (bo0 b + i)) j);  u : ℕ
      --> hu : u ∈ range ((fun i => Wn0 (bo0 b + i)) i)  ⊢ ¬Ws0 (bo0 b + … i u) = Ws0 (bo0 b + … j t)
      rwa [wi u (mem_range.1 hu), (wj t (mem_range.1 ht)).2]
  --> i : ℕ;  hi : i < bn0 b;  j : ℕ;  hj : j < bn0 b
  --> ⊢ ∑ t ∈ range (Dn0 (bo0 b + j)), Dv0 (bo0 b + j) t * Tf0 (bo0 b + i) (Di0 (bo0 b + j) t) - (Xx0 (bP0 b i) (bQ0 b i) (bP0 b j) (bQ0 b j) + Xx0 (bQ0 b i) (bP0 b i) (bQ0 b j) (bP0 b j)) = sand (bn0 b) (dn (fun i => Dn0 (bo0 b + i)) (fun i => Di0 (bo0 b + i)) fun i => Dv0 (bo0 b + i)) (fun i j => Te0 (bo0 b + j) i) i j - (… + …)
  · rw [← ap_sand _ (fun i hi => (a i hi).2.2.1) _ i hi j hj]
    --> ⊢ … = (ap (fun i => Dn0 (bo0 b + i)) (fun i => Di0 (bo0 b + i)) (fun i => Dv0 (bo0 b + i)) j fun b_1 => ap (fun i => Dn0 (bo0 b + i)) (fun i => Di0 (bo0 b + i)) (fun i => Dv0 (bo0 b + i)) i fun a => Te0 (bo0 b + b_1) a) - …
    refine congrArg₂ _ (sc fun t ht => congrArg _ ?_) rfl
    --> t : ℕ;  ht : t < Dn0 (bo0 b + j)
    --> ⊢ Tf0 (bo0 b + i) (Di0 (bo0 b + j) t) = (fun b_1 => …) ((fun i => Di0 (bo0 b + i)) j t)
    rw [Tf0, r i hi, if_pos ((a j hj).2.2.1 t ht)]; /-> ⊢ ∑ t_1 ∈ range (Dn0 (bo0 b + i)), Dv0 (bo0 b + i) t_1 * Te0 (bo0 b + Di0 (bo0 b + j) t) (Di0 (bo0 b + i) t_1) = … -/ rfl
lemma rap0 (h : At0.Facts) (R p) : Rapid (ph0 R p) := by
  unfold ph0; split_ifs with k
  --> k : p < M0  ⊢ Rapid fun x => ∑ t ∈ range (cn0 p), co0 p t * gto (ea0 p) R (fun k => pw0 p t ↑k) x
  · have := h.2.2.2.2.2.2.2.2.2.1 p k; /-> this : 0 < ea0 p -/ fun_prop (disch := assumption)
  --> k : ¬p < M0  ⊢ Rapid fun x => 0
  · fun_prop
lemma gram0 (h : At0.Facts) (R) : ∀ p < M0, ∀ q < M0, ∀ r < M0, ∀ s < M0, HI (fun y => Dn R rho0 y * (ph0 R p (y 0) * ph0 R q (y 1) * (ph0 R r (y 0) * ph0 R s (y 1)))) (G0 p q r s) := by
  obtain ⟨-,a,b,c,-⟩ := h
  --> a : ∀ e < nE0, ∀ f < nE0, ∀ k < nF, ∀ g < 2, 0 < mB0 f k g ∧ 0 < mA0 e f k g ∧ ∀ i < nL0 / 2, ∀ j < nL0 / 2, (i + j) % 2 = 0 ∨ mo0 e f i j k g = 0
  --> b : ∀ u < nJ0, je0 u < nE0 ∧ ∀ k < 3, jp0 u k < nL0 / 2
  --> c : ∀ p < M0, ∀ r < M0, ∀ t < cn0 p, ∀ u < cn0 r, jid0 p r t u < nJ0 ∧ ev0 (je0 (jid0 p r t u)) = ea0 p + ea0 r ∧ ∀ k < 3, jp0 (jid0 p r t u) k = pw0 p t k + pw0 r u k ∧ jp0 (jid0 p r t u) k % 2 = (par0 p k + par0 r k) % 2
  have J u v (hu : u < nJ0) (hv : v < nJ0) : HI (fun y => Dn R rho0 y * (gto (ev0 (je0 u)) R (fun k => jp0 u k) (y 0) * gto (ev0 (je0 v)) R (fun k => jp0 v k) (y 1))) (J0 u v) := by
    replace a := a _ (b u hu).1 _ (b v hv).1
    --> a : ∀ k < nF, ∀ g < 2, 0 < mB0 (je0 v) k g ∧ 0 < mA0 (je0 u) (je0 v) k g ∧ ∀ i < nL0 / 2, ∀ j < nL0 / 2, (i + j) % 2 = 0 ∨ mo0 (je0 u) (je0 v) i j k g = 0
    have := HI.sum (c := fc) fun k hk => HI.sum (c := gc0) fun g hg => hiG R (a := ev0 (je0 u)) (a' := ev0 (je0 v)) (b := fb k) (g := gg0 g) (fun k => jp0 u k) (fun k => jp0 v k) (a k hk g hg).1 (a k hk g hg).2.1
    --> this : HI (fun x => ∑ i ∈ range nF, fc i * ∑ i_1 ∈ range 2, gc0 i_1 * (Real.exp (-fb i * ‖x 0 - x 1‖ ^ 2 + gg0 i_1 * mid R (x 0) (x 1)) * (gto (ev0 (je0 u)) R (fun k => jp0 u ↑k) (x 0) * gto (ev0 (je0 v)) R (fun k => jp0 v ↑k) (x 1)))) (∑ i ∈ range nF, fc i * ∑ i_1 ∈ range 2, gc0 i_1 * ∏ k, mom (ev0 (je0 u) + fb i - gg0 i_1 / 4) (ev0 (je0 v) + fb i - gg0 i_1 / 4) (fb i + gg0 i_1 / 4) (jp0 u ↑k) (jp0 v ↑k))
    refine (congrArg₂ HI (funext fun y => ?_) ?_).mp this
    --> y : Config 2
    --> ⊢ ∑ i ∈ range nF, fc i * ∑ i_1 ∈ range 2, gc0 i_1 * (Real.exp (-fb i * ‖y 0 - y 1‖ ^ 2 + gg0 i_1 * mid R (y 0) (y 1)) * …) = Dn R rho0 y * (gto (ev0 (je0 u)) R (fun k => jp0 u ↑k) (y 0) * gto (ev0 (je0 v)) R (fun k => jp0 v ↑k) (y 1))
    · simp only [Dn, FF, sum_mul]; refine sc fun _ _ => ?_
      --> x✝ : x✝¹ < nF
      --> ⊢ fc x✝¹ * ∑ i ∈ range 2, gc0 i * (Real.exp (-fb x✝¹ * ‖y 0 - y 1‖ ^ 2 + gg0 i * mid R (y 0) (y 1)) * …) = fc x✝¹ * Real.exp (-fb x✝¹ * ‖y 0 - y 1‖ ^ 2) * (1 + 2 * Real.exp (gam * (mid R (y 0) (y 1) - rho0))) * …
      simp [sum_range_succ, gc0, gg0, mul_sub, Real.exp_add, Real.exp_sub, Real.exp_neg]; /-> ⊢ fc x✝¹ * ((Real.exp (fb x✝¹ * ‖y 0 - y 1‖ ^ 2))⁻¹ * … + 2 * (Real.exp (gam * rho0))⁻¹ * ((Real.exp (fb x✝¹ * ‖y 0 - y 1‖ ^ 2))⁻¹ * Real.exp (gam * mid R (y 0) (y 1)) * …)) = fc x✝¹ * (Real.exp (fb x✝¹ * ‖y 0 - y 1‖ ^ 2))⁻¹ * (1 + 2 * (Real.exp (gam * mid R (y 0) (y 1)) / Real.exp (gam * rho0))) * (gto (ev0 (je0 u)) R (fun k => jp0 u ↑k) (y 0) * gto (ev0 (je0 v)) R (fun k => jp0 v ↑k) (y 1)) -/ ring
    --> ⊢ ∑ i ∈ range nF, fc i * ∑ i_1 ∈ range 2, gc0 i_1 * ∏ k, mom (ev0 (je0 u) + fb i - gg0 i_1 / 4) (ev0 (je0 v) + fb i - gg0 i_1 / 4) (fb i + gg0 i_1 / 4) (jp0 u ↑k) (jp0 v ↑k) = J0 u v
    change ∑ k ∈ range nF, fc k * ∑ g ∈ range 2, gc0 g * ∏ i : Fin 3, mo0 (je0 u) (je0 v) (jp0 u i) (jp0 v i) k g = _
    --> ⊢ ∑ k ∈ range nF, fc k * ∑ g ∈ range 2, gc0 g * ∏ i, mo0 (je0 u) (je0 v) (jp0 u ↑i) (jp0 v ↑i) k g = J0 u v
    unfold J0; split_ifs with e
    --> e : (jp0 u 0 + jp0 v 0) % 2 = 0 ∧ (jp0 u 1 + jp0 v 1) % 2 = 0 ∧ (jp0 u 2 + jp0 v 2) % 2 = 0
    --> ⊢ … = ∑ k ∈ range nF, fc k * ∑ g ∈ range 2, gc0 g * (mo0 (je0 u) (je0 v) (jp0 u 0) (jp0 v 0) k g * mo0 (je0 u) (je0 v) (jp0 u 1) (jp0 v 1) k g * mo0 (je0 u) (je0 v) (jp0 u 2) (jp0 v 2) k g)
    · simp only [Fin.prod_univ_three]; /-> ⊢ ∑ x ∈ range nF, fc x * ∑ x_1 ∈ range 2, gc0 x_1 * (mo0 (je0 u) (je0 v) (jp0 u ↑0) (jp0 v ↑0) x x_1 * mo0 (je0 u) (je0 v) (jp0 u ↑1) (jp0 v ↑1) x x_1 * mo0 (je0 u) (je0 v) (jp0 u ↑2) (jp0 v ↑2) x x_1) = … -/ rfl
    --> e : ¬((jp0 u 0 + jp0 v 0) % 2 = 0 ∧ (jp0 u 1 + jp0 v 1) % 2 = 0 ∧ (jp0 u 2 + jp0 v 2) % 2 = 0)
    --> ⊢ ∑ k ∈ range nF, fc k * ∑ g ∈ range 2, gc0 g * ∏ i, mo0 (je0 u) (je0 v) (jp0 u ↑i) (jp0 v ↑i) k g = 0
    refine sum_eq_zero fun k hk => mul_eq_zero_of_right _ <| sum_eq_zero fun g hg => mul_eq_zero_of_right _ ?_
    --> k : ℕ;  hk : k ∈ range nF;  g : ℕ;  hg : g ∈ range 2
    --> ⊢ ∏ i, mo0 (je0 u) (je0 v) (jp0 u ↑i) (jp0 v ↑i) k g = 0
    by_contra n
    --> n : ¬∏ i, mo0 (je0 u) (je0 v) (jp0 u ↑i) (jp0 v ↑i) k g = 0  ⊢ False
    have t (i : Fin 3) := ((a k (mem_range.1 hk) g (mem_range.1 hg)).2.2 _ ((b u hu).2 i i.2) _ ((b v hv).2 i i.2)).resolve_right (prod_ne_zero_iff.1 n i (mem_univ _))
    --> t : ∀ (i : Fin 3), (jp0 u ↑i + jp0 v ↑i) % 2 = 0
    exact e ⟨t 0, t 1, t 2⟩
  intro p hp q hq r hr s hs
  --> p : ℕ;  hp : p < M0;  q : ℕ;  hq : q < M0;  r : ℕ;  hr : r < M0;  s : ℕ;  hs : s < M0
  have e p hp r hr t ht u hu x : gto (ev0 (je0 (jid0 p r t u))) R (fun k => jp0 (jid0 p r t u) k) x = gto (ea0 p) R (fun k => pw0 p t k) x * gto (ea0 r) R (fun k => pw0 r u k) x :=
    have k := c p hp r hr t ht u hu
    by rw [gto_same, k.2.1]; congr; ext i; /-> hp✝ : p✝ < M0;  hr✝ : r✝ < M0;  t : ℕ;  ht : t < cn0 p;  u : ℕ;  hu : u < cn0 r;  x : Space;  k : jid0 p r t u < nJ0 ∧ ev0 (je0 (jid0 p r t u)) = ea0 p + ea0 r ∧ ∀ k < 3, jp0 (jid0 p r t u) k = pw0 p t k + pw0 r u k ∧ jp0 (jid0 p r t u) k % 2 = (par0 p k + par0 r k) % 2;  i : Fin 3  ⊢ jp0 (jid0 p r t u) ↑i = pw0 p t ↑i + pw0 r u ↑i -/ exact (k.2.2 i i.2).1
  have : HI _ (G0 p q r s) := HI.sum fun t ht => HI.sum fun u hu => HI.sum fun v hv => HI.sum fun w hw =>
    (J _ _ (c p hp r hr t ht u hu).1 (c q hq s hs v hv w hw).1).of fun y => congrArg (Dn R rho0 y * ·) (congrArg₂ (·*·) (e p hp r hr t ht u hu _) (e q hq s hs v hv w hw _))
  --> this : HI (fun x => ∑ i ∈ range (cn0 p), co0 p i * ∑ i_1 ∈ range (cn0 r), co0 r i_1 * ∑ i_2 ∈ range (cn0 q), co0 q i_2 * ∑ i_3 ∈ range (cn0 s), co0 s i_3 * (Dn R rho0 x * (gto (ea0 p) R (fun k => pw0 p i ↑k) (x 0) * gto (ea0 r) R (fun k => pw0 r i_1 ↑k) (x 0) * (gto (ea0 q) R (fun k => pw0 q i_2 ↑k) (x 1) * gto (ea0 s) R (fun k => pw0 s i_3 ↑k) (x 1))))) (G0 p q r s)
  refine this.of fun y => ?_
  --> y : Config 2
  --> ⊢ ∑ i ∈ range (cn0 p), co0 p i * ∑ i_1 ∈ range (cn0 r), co0 r i_1 * ∑ i_2 ∈ range (cn0 q), co0 q i_2 * ∑ i_3 ∈ range (cn0 s), co0 s i_3 * (Dn R rho0 y * (gto (ea0 p) R (fun k => pw0 p i ↑k) (y 0) * gto (ea0 r) R (fun k => pw0 r i_1 ↑k) (y 0) * (gto (ea0 q) R (fun k => pw0 q i_2 ↑k) (y 1) * gto (ea0 s) R (fun k => pw0 s i_3 ↑k) (y 1)))) = …
  rw [show ∀ d a b c e : ℝ, d*(a*b*(c*e)) = a*(c*(b*(e*d))) by intros; /-> d✝ a✝ b✝ c✝ e✝ : ℝ  ⊢ d✝ * (a✝ * b✝ * (c✝ * e✝)) = a✝ * (c✝ * (b✝ * (e✝ * d✝))) -/ ring]
  --> ⊢ … = ph0 R p (y 0) * (ph0 R r (y 0) * (ph0 R q (y 1) * (ph0 R s (y 1) * Dn R rho0 y)))
  simp only [ph0, hp, hq, hr, hs, if_true, sum_mul]
  --> ⊢ … = ∑ i ∈ range (cn0 p), co0 p i * gto (ea0 p) R (fun k => pw0 p i ↑k) (y 0) * ∑ i ∈ range (cn0 r), co0 r i * gto (ea0 r) R (fun k => pw0 r i ↑k) (y 0) * ∑ i ∈ range (cn0 q), co0 q i * gto (ea0 q) R (fun k => pw0 q i ↑k) (y 1) * ∑ i ∈ range (cn0 s), co0 s i * gto (ea0 s) R (fun k => pw0 s i ↑k) (y 1) * Dn R rho0 y
  simp only [mul_sum]
  exact sc fun _ _ => sc fun _ _ => sc fun _ _ => sc fun _ _ => by ring
lemma atom0 (hk : Ker.Facts) (h : At0.Facts) (R) {ψ : Config 21 → ℝ} (hψ : Test ψ) (hP : Pauli 11 ψ) (h1 : ∫ x, ψ x ^ 2 = 1) :
    0 ≤ (∑ i, ∑ j ∈ Iio i, ∫ x, (Dn R rho0 ![x i, x j])⁻¹ * ψ x ^ 2) + (∑ q ∈ range M0, ∑ s ∈ range M0, Bo0 q s * ∑ a ∈ range 2, spinRdm₁ 11 ψ a (ph0 R q) (ph0 R s)) + Co0 := by
  have ra := rap0 h R
  --> ra : ∀ (p : ℕ), Rapid (ph0 R p)
  have gr := gram0 h R
  --> gr : ∀ p < M0, ∀ q < M0, ∀ r < M0, ∀ s < M0, HI (fun y => Dn R rho0 y * (ph0 R p (y 0) * ph0 R q (y 1) * (ph0 R r (y 0) * ph0 R s (y 1)))) (G0 p q r s)
  have gd := good0 h
  --> gd : ∀ b < 8, Good (bn0 b) (fun i j => G0 (bP0 b i) (bQ0 b i) (bP0 b j) (bQ0 b j)) fun i j => XX Z0 (bP0 b i) (bQ0 b i) (bP0 b j) (bQ0 b j) + XX Z0 (bQ0 b i) (bP0 b i) (bQ0 b j) (bP0 b j)
  have pk := pk0 h
  --> pk : ∀ w < 3, PK (Z0 w)
  obtain ⟨-,-,-,c,d,b1,b2,-,-,ep,sz,-⟩ := h
  --> c : ∀ p < M0, ∀ r < M0, ∀ t < cn0 p, ∀ u < cn0 r, jid0 p r t u < nJ0 ∧ ev0 (je0 (jid0 p r t u)) = ea0 p + ea0 r ∧ ∀ k < 3, jp0 (jid0 p r t u) k = pw0 p t k + pw0 r u k ∧ jp0 (jid0 p r t u) k % 2 = (par0 p k + par0 r k) % 2
  --> d : ∀ p < M0, ∀ q < M0, ∀ r < M0, ∀ s < M0, cl0 p q = cl0 r s ∨ ¬((par0 p 0 + par0 r 0 + par0 q 0 + par0 s 0) % 2 = 0 ∧ (par0 p 1 + par0 r 1 + par0 q 1 + par0 s 1) % 2 = 0 ∧ (par0 p 2 + par0 r 2 + par0 q 2 + par0 s 2) % 2 = 0) ∧ cl0 p q % 8 ≠ cl0 r s % 8 ∧ cl0 r p % 8 ≠ cl0 q s % 8 ∧ cl0 s p % 8 ≠ cl0 q r % 8 ∧ cl0 q p % 8 ≠ cl0 s r % 8 ∧ cl0 s q % 8 ≠ cl0 p r % 8 ∧ cl0 r q % 8 ≠ cl0 p s % 8
  --> b1 : ∀ b < 8, ∀ i < bn0 b, bP0 b i < M0 ∧ bQ0 b i < M0 ∧ cl0 (bP0 b i) (bQ0 b i) = b ∧ pl0 (bP0 b i) (bQ0 b i) = i
  --> b2 : ∀ p < M0, ∀ q < M0, cl0 p q < 8 ∧ pl0 p q < bn0 (cl0 p q) ∧ bP0 (cl0 p q) (pl0 p q) = p ∧ bQ0 (cl0 p q) (pl0 p q) = q
  --> ep : ∀ p < M0, 0 < ea0 p;  sz : ∀ p < M0, ∀ q < M0, Sz0 p q = 0 ∨ So0 p q = 0
  have w : Weight fun y => (Dn R rho0 y)⁻¹ := Dnw hk R rho0 id continuous_id
  have S p q (hp : p < M0) (hq : q < M0) : ∫ y, ph0 R p y * ph0 R q y = So0 p q := by
    have a := ep p hp; have b := ep q hq
    --> a : 0 < ea0 p;  b : 0 < ea0 q
    simp only [ph0, hp, hq, if_true]
    --> ⊢ ∫ (y : Space), (∑ t ∈ range (cn0 p), co0 p t * gto (ea0 p) R (fun k => pw0 p t ↑k) y) * ∑ t ∈ range (cn0 q), co0 q t * gto (ea0 q) R (fun k => pw0 q t ↑k) y = So0 p q
    rw [integral_sum_mul_sum _ _ _ _ fun _ _ _ _ => by fun_prop (disch := assumption)]
    --> ⊢ ∑ i ∈ range (cn0 p), ∑ j ∈ range (cn0 q), (co0 p i * ∫ (x : Space), gto (ea0 p) R (fun k => pw0 p i ↑k) x * gto (ea0 q) R (fun k => pw0 q j ↑k) x) * co0 q j = So0 p q
    simp only [gto_overlap (add_pos a b), So0, Finset.prod_range, qm_overlap, qm_product, sub_self]
  refine (pair_bound hψ hP h1 M0 Z0 pk (ph0 R) ra _ w (fun x y => by simp [Dn, mid, norm_sub_rev, add_comm]) fun u hu => ?_).trans_eq (congrArg₂ _ (congrArg _ ?_) ?_)
  --> u : Config 2 → ℝ;  hu : Test u
  --> ⊢ (S4 M0 fun p q r s => (XX Z0 p q r s + XX Z0 q p s r) * ((∫ (y : Config 2), ph0 R p (y 0) * ph0 R q (y 1) * u y) * ∫ (y : Config 2), ph0 R r (y 0) * ph0 R s (y 1) * u y)) ≤ ∫ (y : Config 2), (Dn R rho0 y)⁻¹ * u y ^ 2
  · obtain ⟨z,hz⟩ := blocks (G := G0) (X := fun p q r s => XX Z0 p q r s + XX Z0 q p s r) b1 b2
      (fun p hp q hq r hr s hs => (d p hp q hq r hr s hs).imp id fun k => by
        --> p : ℕ;  hp : p < M0;  q : ℕ;  hq : q < M0;  r : ℕ;  hr : r < M0;  s : ℕ;  hs : s < M0
        --> k : ¬((par0 p 0 + par0 r 0 + par0 q 0 + par0 s 0) % 2 = 0 ∧ (par0 p 1 + par0 r 1 + par0 q 1 + par0 s 1) % 2 = 0 ∧ (par0 p 2 + par0 r 2 + par0 q 2 + par0 s 2) % 2 = 0) ∧ cl0 p q % 8 ≠ cl0 r s % 8 ∧ cl0 r p % 8 ≠ cl0 q s % 8 ∧ cl0 s p % 8 ≠ cl0 q r % 8 ∧ cl0 q p % 8 ≠ cl0 s r % 8 ∧ cl0 s q % 8 ≠ cl0 p r % 8 ∧ cl0 r q % 8 ≠ cl0 p s % 8
        --> ⊢ G0 p q r s = 0
        refine sum_eq_zero fun t ht => mul_eq_zero_of_right _ <| sum_eq_zero fun u hu => mul_eq_zero_of_right _ <| sum_eq_zero fun v hv => mul_eq_zero_of_right _ <| sum_eq_zero fun w hw => mul_eq_zero_of_right _ <| if_neg ?_
        --> hu✝ : Test u✝;  t : ℕ;  ht : t ∈ range (cn0 p);  u : ℕ;  hu : u ∈ range (cn0 r);  v : ℕ
        --> hv : v ∈ range (cn0 q);  w : ℕ;  hw : w ∈ range (cn0 s)
        --> ⊢ ¬((jp0 (jid0 p r t u) 0 + jp0 (jid0 q s v w) 0) % 2 = 0 ∧ (jp0 (jid0 p r t u) 1 + jp0 (jid0 q s v w) 1) % 2 = 0 ∧ (jp0 (jid0 p r t u) 2 + jp0 (jid0 q s v w) 2) % 2 = 0)
        rw [mem_range] at ht hu hv hw
        --> ht : t < cn0 p;  hu : u < cn0 r;  hv : v < cn0 q;  hw : w < cn0 s
        have e i (hi : i < 3) : (jp0 (jid0 p r t u) i + jp0 (jid0 q s v w) i)%2 = (par0 p i+par0 r i+par0 q i+par0 s i)%2 := by
          have := ((c p hp r hr t ht u hu).2.2 i hi).2; have := ((c q hq s hs v hv w hw).2.2 i hi).2; clear k; /-> this✝ : jp0 (jid0 p r t u) i % 2 = (par0 p i + par0 r i) % 2;  this : jp0 (jid0 q s v w) i % 2 = (par0 q i + par0 s i) % 2 -/ omega
        rw [e 0 (by decide), e 1 (by decide), e 2 (by decide)]; /-> ⊢ ¬((par0 p 0 + par0 r 0 + par0 q 0 + par0 s 0) % 2 = 0 ∧ (par0 p 1 + par0 r 1 + par0 q 1 + par0 s 1) % 2 = 0 ∧ (par0 p 2 + par0 r 2 + par0 q 2 + par0 s 2) % 2 = 0) -/ exact k.1)
      (fun p hp q hq r hr s hs => (d p hp q hq r hr s hs).imp id fun k => by simp [XX, Z0, k.2]) gd (fun p q => ∫ y : Config 2, ph0 R p (y 0) * ph0 R q (y 1) * u y)
    --> z : ℕ → ℕ → ℝ
    --> hz : (S4 M0 fun p q r s => (XX Z0 p q r s + XX Z0 q p s r) * ((∫ (y : Config 2), ph0 R p (y 0) * ph0 R q (y 1) * u y) * ∫ (y : Config 2), ph0 R r (y 0) * ph0 R s (y 1) * u y)) ≤ (2 * ∑ p ∈ range M0, ∑ q ∈ range M0, z p q * ∫ (y : Config 2), ph0 R p (y 0) * ph0 R q (y 1) * u y) - S4 M0 fun p q r s => G0 p q r s * (z p q * z r s)
    refine hz.trans ?_
    --> ⊢ ((2 * ∑ p ∈ range M0, ∑ q ∈ range M0, z p q * ∫ (y : Config 2), ph0 R p (y 0) * ph0 R q (y 1) * u y) - S4 M0 fun p q r s => G0 p q r s * (z p q * z r s)) ≤ …
    have A := HI.sum (n := M0) (c := fun _ => 1) fun p _ => HI.sum (n := M0) (c := z p) fun q _ => (⟨by have := ra p; have := ra q; fun_prop, rfl⟩ : HI (fun y : Config 2 => ph0 R p (y 0) * ph0 R q (y 1) * u y) _)
    --> A : HI (fun x => ∑ i ∈ range M0, 1 * ∑ i_1 ∈ range M0, z i i_1 * (ph0 R i (x 0) * ph0 R i_1 (x 1) * u x)) (∑ i ∈ range M0, 1 * ∑ i_1 ∈ range M0, z i i_1 * ∫ (x : Config 2), (fun y => ph0 R i (y 0) * ph0 R i_1 (y 1) * u y) x)
    have B := HI.sum (c := fun _ => 1) fun p hp => HI.sum (c := z p) fun q hq => HI.sum (c := fun _ => 1) fun r hr => HI.sum (c := z r) fun s hs => gr p hp q hq r hr s hs
    --> B : HI (fun x => ∑ i ∈ range M0, 1 * ∑ i_1 ∈ range M0, z i i_1 * ∑ i_2 ∈ range M0, 1 * ∑ i_3 ∈ range M0, z i_2 i_3 * (Dn R rho0 x * (ph0 R i (x 0) * ph0 R i_1 (x 1) * (ph0 R i_2 (x 0) * ph0 R i_3 (x 1))))) (∑ i ∈ range M0, 1 * ∑ i_1 ∈ range M0, z i i_1 * ∑ i_2 ∈ range M0, 1 * ∑ i_3 ∈ range M0, z i_2 i_3 * G0 i i_1 i_2 i_3)
    have := integral_mono ((A.1.const_mul 2).sub B.1) (show Integrable fun y => (Dn R rho0 y)⁻¹ * u y^2 from (w.mul_rapid (hu.rapid.pow 2)).integrable) fun y => by
      --> y : Config 2
      --> ⊢ ((fun x => 2 * ∑ i ∈ range M0, 1 * ∑ i_1 ∈ range M0, z i i_1 * (ph0 R i (x 0) * ph0 R i_1 (x 1) * u x)) - fun x => ∑ i ∈ range M0, 1 * ∑ i_1 ∈ range M0, z i i_1 * ∑ i_2 ∈ range M0, 1 * ∑ i_3 ∈ range M0, z i_2 i_3 * (Dn R rho0 x * (ph0 R i (x 0) * ph0 R i_1 (x 1) * (ph0 R i_2 (x 0) * ph0 R i_3 (x 1))))) y ≤ (Dn R rho0 y)⁻¹ * u y ^ 2
      have k {D : ℝ} (g u : ℝ) (h : 0 < D) : 2*(g*u) - g*(g*D) ≤ D⁻¹*u^2 := by rw [le_inv_mul_iff₀ h]; /-> ⊢ D * (2 * (g * u) - g * (g * D)) ≤ u ^ 2 -/ nlinarith [sq_nonneg (u-g*D)]
      refine le_of_eq_of_le ?_ (k (∑ p ∈ range M0, ∑ q ∈ range M0, z p q * (ph0 R p (y 0) * ph0 R q (y 1))) (u y) (lt_of_lt_of_le (by norm_num) (Dnpos hk R rho0 y)))
      --> ⊢ … = 2 * ((∑ p ∈ range M0, ∑ q ∈ range M0, z p q * (ph0 R p (y 0) * ph0 R q (y 1))) * u y) - (∑ p ∈ range M0, ∑ q ∈ range M0, z p q * (ph0 R p (y 0) * ph0 R q (y 1))) * ((∑ p ∈ range M0, ∑ q ∈ range M0, z p q * (ph0 R p (y 0) * ph0 R q (y 1))) * Dn R rho0 y)
      simp only [Pi.sub_apply, one_mul, sum_mul]; simp only [mul_sum]
      exact congrArg₂ _ (sc fun _ _ => sc fun _ _ => by ring) (S4congr fun _ _ _ _ _ _ _ _ => by ring)
    --> this : ∫ (x : Config 2), ((fun x => 2 * ∑ i ∈ range M0, 1 * ∑ i_1 ∈ range M0, z i i_1 * (ph0 R i (x 0) * ph0 R i_1 (x 1) * u x)) - fun x => ∑ i ∈ range M0, 1 * ∑ i_1 ∈ range M0, z i i_1 * ∑ i_2 ∈ range M0, 1 * ∑ i_3 ∈ range M0, z i_2 i_3 * (Dn R rho0 x * (ph0 R i (x 0) * ph0 R i_1 (x 1) * (ph0 R i_2 (x 0) * ph0 R i_3 (x 1))))) x ≤ ∫ (x : Config 2), (Dn R rho0 x)⁻¹ * u x ^ 2
    rw [integral_sub' (A.1.const_mul 2) B.1, integral_const_mul, A.2, B.2] at this
    --> this : (2 * ∑ i ∈ range M0, 1 * ∑ i_1 ∈ range M0, z i i_1 * ∫ (x : Config 2), (fun y => ph0 R i (y 0) * ph0 R i_1 (y 1) * u y) x) - ∑ i ∈ range M0, 1 * ∑ i_1 ∈ range M0, z i i_1 * ∑ i_2 ∈ range M0, 1 * ∑ i_3 ∈ range M0, z i_2 i_3 * G0 i i_1 i_2 i_3 ≤ …
    simp only [one_mul] at this
    --> this : (2 * ∑ x ∈ range M0, ∑ x_1 ∈ range M0, z x x_1 * ∫ (x_2 : Config 2), ph0 R x (x_2 0) * ph0 R x_1 (x_2 1) * u x_2) - ∑ x ∈ range M0, ∑ x_1 ∈ range M0, z x x_1 * ∑ x_2 ∈ range M0, ∑ i ∈ range M0, z x_2 i * G0 x x_1 x_2 i ≤ …
    refine le_of_eq_of_le (congrArg _ ?_) this
    --> ⊢ (S4 M0 …) = ∑ x ∈ range M0, ∑ x_1 ∈ range M0, z x x_1 * ∑ x_2 ∈ range M0, ∑ i ∈ range M0, z x_2 i * G0 x x_1 x_2 i
    simp only [mul_sum]; /-> ⊢ … = ∑ x ∈ range M0, ∑ x_1 ∈ range M0, ∑ x_2 ∈ range M0, ∑ i ∈ range M0, z x x_1 * (z x_2 i * G0 x x_1 x_2 i) -/ exact S4congr fun _ _ _ _ _ _ _ _ => by ring
  --> ⊢ (S4 M0 fun q s p r => (∫ (y : Space), ph0 R p y * ph0 R r y) * BB Z0 q s p r * …) = ∑ q ∈ range M0, ∑ s ∈ range M0, Bo0 q s * ∑ a ∈ range 2, spinRdm₁ 11 ψ a (ph0 R q) (ph0 R s)
  · simp only [Bo0, sum_mul]
    --> ⊢ … = ∑ x ∈ range M0, ∑ s ∈ range M0, ∑ x_1 ∈ range M0, ∑ i ∈ range M0, (if Sz0 x_1 i = 0 then So0 x_1 i * (Z0 1 x_1 x i s + 3 * Z0 2 x_1 x i s - 2 * Z0 0 x_1 x i s - 2 * Z0 0 x x_1 s i + Z0 0 x_1 x s i + Z0 0 x x_1 i s) else 0) * ∑ a ∈ range 2, spinRdm₁ 11 ψ a (ph0 R x) (ph0 R s)
    refine S4congr fun q _ s _ p hp r hr => ?_
    --> q : ℕ;  x✝¹ : q < M0;  s : ℕ;  x✝ : s < M0;  p : ℕ;  hp : p < M0;  r : ℕ;  hr : r < M0
    --> ⊢ … = (if Sz0 p r = 0 then So0 p r * (Z0 1 p q r s + 3 * Z0 2 p q r s - 2 * Z0 0 p q r s - 2 * Z0 0 q p s r + Z0 0 p q s r + Z0 0 q p r s) else 0) * ∑ a ∈ range 2, spinRdm₁ 11 ψ a (ph0 R q) (ph0 R s)
    rw [S p r hp hr]; split_ifs with k
    --> k : Sz0 p r = 0  ⊢ So0 p r * BB Z0 q s p r * … = … * …
    · rfl
    --> k : ¬Sz0 p r = 0  ⊢ So0 p r * BB Z0 q s p r * … = 0 * …
    · simp [(sz p hp r hr).resolve_left k]
  --> ⊢ (S4 M0 fun p q r s => Z0 0 p q r s * (((4 * ∫ (y : Space), ph0 R p y * ph0 R r y) * ∫ (y : Space), ph0 R q y * ph0 R s y) - (2 * ∫ (y : Space), ph0 R p y * ph0 R s y) * ∫ (y : Space), ph0 R q y * ph0 R r y)) = Co0
  · refine S4congr fun p hp q hq r hr s hs => ?_
    --> p : ℕ;  hp : p < M0;  q : ℕ;  hq : q < M0;  r : ℕ;  hr : r < M0;  s : ℕ;  hs : s < M0
    --> ⊢ … = if cl0 p q % 8 = cl0 r s % 8 then Z0 0 p q r s * (4 * So0 p r * So0 q s - 2 * So0 p s * So0 q r) else 0
    simp only [S, hp, hq, hr, hs]; split_ifs with k
    --> k : cl0 p q % 8 = cl0 r s % 8  ⊢ … = Z0 0 p q r s * (4 * So0 p r * So0 q s - 2 * So0 p s * So0 q r)
    · rfl
    --> k : ¬cl0 p q % 8 = cl0 r s % 8  ⊢ Z0 0 p q r s * (4 * So0 p r * So0 q s - 2 * So0 p s * So0 q r) = 0
    · simp [Z0, k]

-- Left out here: 15 repetitive declarations (Facts, ph1, pk1, …, Facts).
lemma bodyA (h : OneA.Facts) (l : LowA.Facts) {f} (hf : Trial f) : 0 ≤ QQA 5 f f + etaA * ip f f + quad nkA MxA fun i => ip (chiA i) f := by
  obtain ⟨⟨e,r⟩,p,-⟩ := l
  --> e : 0 < etaA;  r : ∀ i < nkA, roA (nkA + i) = 5
  --> p : psd nkA fun i j => 2 * zzA i j - CBA (nkA + i) (nkA + j) - ∑ a ∈ range 4, ∑ m ∈ range (ncA a), eeA (loA a + m) i * eeA (loA a + m) j - 1 / etaA * (GwA j (nkA + i) - ∑ d ∈ range nkA, zzA i d * GwA j d) + MxA i j
  set y := fun i => ip (chiA i) f
  --> ⊢ 0 ≤ QQA 5 f f + etaA * ip f f + quad nkA MxA y
  have b i (hi : i < nkA) := bTA h (j := nkA+i) (by omega)
  --> b : ∀ i < nkA, Trial (bareA (nkA + i))
  have c i (hi : i < nkA) := cTA h (j := i) (by omega)
  --> c : ∀ i < nkA, Trial (chiA i)
  have d i (hi : i < ndA) := dTA h hi
  --> d : ∀ i < ndA, Trial (dicA i)
  have s i (hi : i < nkA) f (hf : Trial f) : QQA 5 (bareA (nkA+i)) f = ip (chiA (nkA+i)) f := r i hi ▸ sendA h (by omega) hf
  let u := lc nkA y fun i => bareA (nkA+i)
  let W i := (-1:ℝ) • lc nkA (zzA i) chiA + chiA (nkA+i)
  have hW i (_ : i < nkA) : Trial (W i) := ipF.closed _ _ _ (lcT c) (cTA h (by omega))
  have iW i (hi : i < nkA) g (hg : Trial g) : ip g (W i) = ip g (chiA (nkA+i)) - ∑ j ∈ range nkA, zzA i j * ip g (chiA j) := by
    rw [ipF.linear g hg _ _ _ (lcT c) (cTA h (j := nkA+i) (by omega)), lcR ipF c hg]; /-> ⊢ -1 * ∑ i_1 ∈ range nkA, zzA i i_1 * ip g (chiA i_1) + ip g (chiA (nkA + i)) = … -/ ring
  have cc j (hj : j < 2*nkA) i (hi : i < 2*nkA) : ip (chiA j) (chiA i) = CCA j i := by
    have a := h.2.2.2.2.2.1
    --> a : ∀ j < 2 * nkA, ∀ t < rnA j, riA j t < ndA ∧ dopA (riA j t) = roA j
    refine (lcR ipF (fun t ht => dTA h (a i hi t ht).1) (cTA h hj)).trans (sc fun t ht => congrArg _ ?_)
    --> t : ℕ;  ht : t < rnA i  ⊢ ip (chiA j) (dicA (riA i t)) = GXA j (riA i t)
    have k := (a i hi t ht).1
    --> k : riA i t < ndA
    rw [chiA, lcL ipF (fun t ht => dTA h (a j hj t ht).1) (dTA h k)]
    --> ⊢ ∑ i_1 ∈ range (rnA j), rxA j i_1 * ip (dicA (riA j i_1)) (dicA (riA i t)) = GXA j (riA i t)
    exact sc fun u hu => congrArg _ (Gm_A h (a j hj u hu).1 k)
  have sy f g : ip f g = ip g f := by simp only [ip, mul_comm]
  have gw j (hj : j < nkA) m (hm : m < 2*nkA) : ip (W j) (chiA m) = GwA j m := by
    rw [sy, iW j hj _ (cTA h hm), cc m hm _ (by omega)]
    --> ⊢ CCA m (nkA + j) - ∑ j_1 ∈ range nkA, zzA j j_1 * ip (chiA m) (chiA j_1) = GwA j m
    exact congrArg _ (sc fun e he => by rw [cc m hm e (by omega)])
  let w := lc nkA y W
  have hu : Trial u := lcT b
  have hw : Trial w := lcT hW
  have hv := ipF.closed (-1) u f hu hf
  --> hv : Trial (-1 • u + f)
  have e1 : QQA 5 u u = quad nkA (fun i j => CBA (nkA+i) (nkA+j)) y := by
    rw [lcL (QFA h 5) b hu]; refine sc fun i hi => ?_
    --> i : ℕ;  hi : i < nkA
    --> ⊢ y i * QQA 5 (bareA (nkA + i)) u = ∑ j ∈ range nkA, y i * (fun i j => CBA (nkA + i) (nkA + j)) i j * y j
    rw [s i hi u hu, lcR ipF b (cTA h (by omega)), mul_sum]; /-> ⊢ ∑ i_1 ∈ range nkA, y i * (y i_1 * ip (chiA (nkA + i)) (bareA (nkA + i_1))) = … -/ exact sc fun j hj => by rw [CB_A h (by omega) (by omega)]; /-> j : ℕ;  hj : j < nkA  ⊢ y i * (y j * CBA (nkA + i) (nkA + j)) = y i * (fun i j => CBA (nkA + i) (nkA + j)) i j * y j -/ ring
  have e2 : ip w w = quad nkA (fun i j => GwA j (nkA+i) - ∑ d ∈ range nkA, zzA i d * GwA j d) y := by
    rw [lcL ipF hW hw]; refine sc fun i hi => ?_
    --> i : ℕ;  hi : i < nkA  ⊢ y i * ip (W i) w = ∑ j ∈ range nkA, y i * … i j * y j
    rw [lcR ipF hW (hW i hi), mul_sum]; refine sc fun j hj => ?_
    --> j : ℕ;  hj : j < nkA  ⊢ y i * (y j * ip (W i) (W j)) = …
    rw [sy, iW i hi _ (hW j hj), gw j hj _ (by omega), sc fun m (hm : m < nkA) => congrArg (zzA i m*·) (gw j hj m (by omega))]; /-> ⊢ y i * (y j * (GwA j (nkA + i) - ∑ i_1 ∈ range nkA, zzA i i_1 * GwA j i_1)) = … -/ ring
  have e3 : ip w f = QQA 5 u f - quad nkA zzA y := by
    rw [lcL ipF hW hf, lcL (QFA h 5) b hf, quad, ← sum_sub_distrib]; refine sc fun i hi => ?_
    --> i : ℕ;  hi : i < nkA
    --> ⊢ y i * ip (W i) f = y i * QQA 5 (bareA (nkA + i)) f - ∑ j ∈ range nkA, y i * zzA i j * y j
    rw [sy, iW i hi f hf, s i hi f hf]; /-> ⊢ y i * (ip f (chiA (nkA + i)) - ∑ j ∈ range nkA, zzA i j * ip f (chiA j)) = y i * ip (chiA (nkA + i)) f - … -/ simp only [sy f, mul_sub, mul_sum, mul_assoc, y]
  have e4 a (ha : a < 4) : 0 ≤ QQA a ((-1:ℝ) • u+f) ((-1:ℝ) • u+f) + ∑ m ∈ range (ncA a), quad nkA (fun i j => eeA (loA a+m) i*eeA (loA a+m) j) y := by
    refine (siteA h ha hv).trans_eq (congrArg _ (sc fun m hm => ?_))
    --> m : ℕ;  hm : m < ncA a
    --> ⊢ ip (chiA (loA a + m)) (-1 • u + f) ^ 2 = quad nkA (fun i j => eeA (loA a + m) i * eeA (loA a + m) j) y
    have k := ((h.2.2.2.2.2.2.2.1 a ha).2.2.1 m hm).2.1
    --> k : loA a + m < nkA
    generalize loA a+m = j at k
    --> j : ℕ;  k : j < nkA  ⊢ ip (chiA j) (-1 • u + f) ^ 2 = quad nkA (fun i j_1 => eeA j i * eeA j j_1) y
    have : ip (chiA j) ((-1:ℝ) • u+f) = ∑ i ∈ range nkA, y i*eeA j i := by
      rw [ipF.linear _ (c j k) _ _ _ hu hf, lcR ipF b (c j k), sc fun i (hi : i < nkA) => congrArg (y i*·) (CB_A h (j := j) (i := nkA+i) (by omega) (by omega))]
      --> ⊢ -1 * ∑ i ∈ range nkA, y i * CBA j (nkA + i) + ip (chiA j) f = ∑ i ∈ range nkA, y i * eeA j i
      simp [eeA, mul_sub, k, y]; /-> ⊢ -∑ x ∈ range nkA, ip (chiA x) f * CBA j (nkA + x) + ip (chiA j) f = ip (chiA j) f - ∑ x ∈ range nkA, ip (chiA x) f * CBA j (nkA + x) -/ ring
    rw [this, sq, sum_mul_sum]; /-> ⊢ ∑ i ∈ range nkA, ∑ j_1 ∈ range nkA, y i * eeA j i * (y j_1 * eeA j j_1) = … -/ exact sc fun _ _ => sc fun _ _ => by ring
  have e5 := sum_nonneg fun a ha => e4 a (mem_range.1 ha)
  --> e5 : 0 ≤ ∑ i ∈ range 4, (QQA i (-1 • u + f) (-1 • u + f) + ∑ m ∈ range (ncA i), quad nkA (fun i_1 j => eeA (loA i + m) i_1 * eeA (loA i + m) j) y)
  have su g : ∑ a ∈ range 4, QQA a g g = QQA 5 g g := by simp [QQA, sum_range_succ, ttA, wwA]; ring
  rw [sum_add_distrib, su, fsq (QFA h 5) hu hf] at e5
  --> e5 : 0 ≤ (-1) ^ 2 * QQA 5 u u + 2 * -1 * QQA 5 u f + QQA 5 f f + ∑ x ∈ range 4, ∑ m ∈ range (ncA x), quad nkA (fun i j => eeA (loA x + m) i * eeA (loA x + m) j) y
  have e6 : 0 ≤ 1/etaA*ip w w + 2*ip w f + etaA*ip f f := by
    have : 0 ≤ ip ((1/etaA) • w+f) ((1/etaA) • w+f) := integral_nonneg fun _ => mul_self_nonneg _
    rw [fsq ipF hw hf] at this; /-> this : 0 ≤ (1 / etaA) ^ 2 * ip w w + 2 * (1 / etaA) * ip w f + ip f f -/ exact (mul_nonneg e.le this).trans_eq (by field_simp)
  have := quad_nonneg p y
  --> this : 0 ≤ quad nkA (fun i j => 2 * zzA i j - CBA (nkA + i) (nkA + j) - ∑ a ∈ range 4, ∑ m ∈ range (ncA a), eeA (loA a + m) i * eeA (loA a + m) j - 1 / etaA * (GwA j (nkA + i) - ∑ d ∈ range nkA, zzA i d * GwA j d) + MxA i j) y
  rw [quad_add, quad_sub, quad_mul, ← e2] at this
  --> this : 0 ≤ quad nkA (fun i j => …) y - 1 / etaA * ip w w + quad nkA MxA y
  simp only [quad_sub, quad_mul, quad_sum] at this
  --> this : 0 ≤ 2 * quad nkA zzA y - quad nkA (fun i j => CBA (nkA + i) (nkA + j)) y - ∑ x ∈ range 4, ∑ a ∈ range (ncA x), quad nkA (fun i j => eeA (loA x + a) i * eeA (loA x + a) j) y - 1 / etaA * ip w w + quad nkA MxA y
  linarith
def vvA (x : Space) := ∑ a ∈ range 4, (-chg a*(1/‖x-posA a‖) + ∑ t ∈ range 6, sqA a t*kkA |swA t| (‖x-posA a‖^2))
lemma vwA (k : Ker.Facts) : Weight vvA := Weight.sum _ fun a _ => Weight.add (by fun_prop) <| Weight.sum _ fun t _ => Weight.const_mul (Weight.sum _ fun j hj => by
  --> ⊢ Weight fun x => kwA j |swA t| * Real.exp (-(1 / (1 / ka j + |swA t|)) * ‖x - posA a‖ ^ 2)
  have p := (k.1.2 j (mem_range.1 hj)).1
  --> p : 0 < ka j
  have := tempered_gto (a := 1/(1/ka j+|swA t|)) (A := posA a) (l := 0) (by positivity)
  --> this : Tempered (gto (1 / (1 / ka j + |swA t|)) (posA a) 0)
  unfold gto at this; simp only [Pi.zero_apply, pow_zero, prod_const_one, one_mul] at this
  --> this : Tempered fun x => Real.exp (-(1 / (1 / ka j + |swA t|)) * ‖x - posA a‖ ^ 2)
  exact this.slow.weight.const_mul _) _
lemma oneA (k : Ker.Facts) (h : OneA.Facts) (l : LowA.Facts) (f) (hf : Test f) : levA * ∫ y, f y^2 ≤ form₁ vvA f f + ∑ a ∈ range nkA, ∑ b ∈ range nkA, MxA a b * ((∫ y, chiA a y*f y) * ∫ y, chiA b y*f y) := by
  have b := bodyA h l hf.trial
  --> b : 0 ≤ QQA 5 f f + etaA * ip f f + quad nkA MxA fun i => ip (chiA i) f
  obtain ⟨-,-,-,-,-,-,-,⟨n0,g0,g1,su⟩,ck,-⟩ := l
  --> n0 : 0 < ngA;  g0 : ugA 0 = 0;  g1 : ugA ngA = 0;  su : ∑ a ∈ range 4, (thA a + epsA a) ≤ 1
  --> ck : ∀ a < 4, 0 < epsA a / 8 ∧ ∀ i < ngA, -dltA a ≤ PUA a (ugA i) (ugA (i + 1)) 0 + ∑ k ∈ range 4, min 0 (PUA a (ugA i) (ugA (i + 1)) (k + 1))
  have I {V : Space → ℝ} (w : Weight V) : Integrable fun x => V x*f x^2 := (w.mul_rapid (hf.rapid.pow 2)).integrable
  have A a (ha : a < 4) : HI (fun x => VA a x*f x^2 - epsA a/8*(1/‖x-posA a‖^2*f x^2) - dltA a*f x^2) ((∫ x, VA a x*f x^2) - epsA a/8*(∫ x, 1/‖x-posA a‖^2*f x^2) - dltA a*∫ x, f x^2) := by
    have x := I (VWA h (a := a) (by omega))
    --> x : Integrable (fun x => VA a x * f x ^ 2) volume
    have y := (I (V := fun x => 1/‖x-posA a‖^2) (by fun_prop)).const_mul (epsA a/8)
    --> y : Integrable (fun x => epsA a / 8 * (1 / ‖x - posA a‖ ^ 2 * f x ^ 2)) volume
    have z := I (.const (dltA a))
    --> z : Integrable (fun x => dltA a * f x ^ 2) volume
    exact ⟨(x.sub y).sub z, by rw [integral_sub (by exact x.sub y) z, integral_sub x y, integral_const_mul, integral_const_mul]⟩
  have B := HI.sum (c := fun _ => 1) A
  --> B : HI (fun x => ∑ i ∈ range 4, 1 * (VA i x * f x ^ 2 - epsA i / 8 * (1 / ‖x - posA i‖ ^ 2 * f x ^ 2) - dltA i * f x ^ 2)) (∑ i ∈ range 4, 1 * (((∫ (x : Space), VA i x * f x ^ 2) - epsA i / 8 * ∫ (x : Space), 1 / ‖x - posA i‖ ^ 2 * f x ^ 2) - dltA i * ∫ (x : Space), f x ^ 2))
  simp only [one_mul] at B
  --> B : HI (fun x => ∑ x_1 ∈ range 4, (VA x_1 x * f x ^ 2 - epsA x_1 / 8 * (1 / ‖x - posA x_1‖ ^ 2 * f x ^ 2) - dltA x_1 * f x ^ 2)) (∑ x ∈ range 4, (((∫ (x_1 : Space), VA x x_1 * f x_1 ^ 2) - epsA x / 8 * ∫ (x_1 : Space), 1 / ‖x_1 - posA x‖ ^ 2 * f x_1 ^ 2) - dltA x * ∫ (x : Space), f x ^ 2))
  have C := integral_mono_ae B.1 (I (vwA k)) (by
    --> ⊢ (fun x => ∑ x_1 ∈ range 4, (VA x_1 x * f x ^ 2 - epsA x_1 / 8 * (1 / ‖x - posA x_1‖ ^ 2 * f x ^ 2) - dltA x_1 * f x ^ 2)) ≤ᵐ[volume] fun x => vvA x * f x ^ 2
    filter_upwards [ae_all_iff.2 fun a : ℕ => volume.ae_ne (posA a)] with x hx
    --> x : Space;  hx : ∀ (i : ℕ), x ≠ posA i  ⊢ … ≤ vvA x * f x ^ 2
    rw [vvA, sum_mul]; refine sum_le_sum fun a ha => ?_
    --> a : ℕ;  ha : a ∈ range 4
    --> ⊢ VA a x * f x ^ 2 - epsA a / 8 * (1 / ‖x - posA a‖ ^ 2 * f x ^ 2) - dltA a * f x ^ 2 ≤ (-chg a * (1 / ‖x - posA a‖) + ∑ t ∈ range 6, sqA a t * kkA |swA t| (‖x - posA a‖ ^ 2)) * f x ^ 2
    rw [mem_range] at ha
    --> ha : a < 4
    have r := norm_pos_iff.2 (sub_ne_zero.2 (hx a))
    --> r : 0 < ‖x - posA a‖
    have := (((minorant_poles (n := 4) (epsA a/8) (-chg a) (.inl (ck a ha).1)).add (Minorant.sum (J := 6) fun t _ => Minorant.sum fun j hj => minorant_gaussian (a := 1/(1/ka j+|swA t|)) (sqA a t*kwA j |swA t|) (one_div_nonneg.2 (add_nonneg (one_div_nonneg.2 (k.1.2 j hj).1.le) (abs_nonneg _))))).add (Minorant.sum fun j hj => minorant_gaussian (-pcA a j) (h.1.2.1 a (by omega) j hj))).le (g := ugA) (ck a ha).2 n0 g0.ge r (g0.le.trans r.le) (.inl g1)
    --> this : -dltA a ≤ epsA a / 8 / ‖x - posA a‖ ^ 2 + -chg a / ‖x - posA a‖ + ∑ j ∈ range 6, ∑ j_1 ∈ range nK, sqA a j * kwA j_1 |swA j| * Real.exp (-(1 / (1 / ka j_1 + |swA j|)) * ‖x - posA a‖ ^ 2) + ∑ j ∈ range (pnA a), -pcA a j * Real.exp (-peA a j * ‖x - posA a‖ ^ 2)
    have := mul_le_mul_of_nonneg_right this (sq_nonneg (f x))
    --> this : -dltA a * f x ^ 2 ≤ (… + …) * f x ^ 2
    simp only [VA, vrA, kkA, mul_sum, mul_assoc, neg_mul, sum_neg_distrib, div_eq_mul_inv] at this ⊢
    --> this : -(dltA a * f x ^ 2) ≤ (epsA a * (8⁻¹ * (‖x - posA a‖ ^ 2)⁻¹) + -(chg a * ‖x - posA a‖⁻¹) + ∑ x_1 ∈ range 6, ∑ x_2 ∈ range nK, sqA a x_1 * (kwA x_2 |swA x_1| * Real.exp (-(1 * ((1 * (ka x_2)⁻¹ + |swA x_1|)⁻¹ * ‖x - posA a‖ ^ 2)))) + -∑ x_1 ∈ range (pnA a), pcA a x_1 * Real.exp (-(peA a x_1 * ‖x - posA a‖ ^ 2))) * f x ^ 2
    --> ⊢ (∑ x_1 ∈ range (pnA a), pcA a x_1 * Real.exp (-(peA a x_1 * ‖x - posA a‖ ^ 2))) * f x ^ 2 - epsA a * (8⁻¹ * (1 * ((‖x - posA a‖ ^ 2)⁻¹ * f x ^ 2))) - dltA a * f x ^ 2 ≤ (-(chg a * (1 * ‖x - posA a‖⁻¹)) + ∑ x_1 ∈ range 6, ∑ i ∈ range nK, sqA a x_1 * (kwA i |swA x_1| * Real.exp (-(1 * ((1 * (ka i)⁻¹ + |swA x_1|)⁻¹ * ‖x - posA a‖ ^ 2))))) * f x ^ 2
    linarith)
  --> C : ∫ (x : Space), ∑ x_1 ∈ range 4, (VA x_1 x * f x ^ 2 - epsA x_1 / 8 * (1 / ‖x - posA x_1‖ ^ 2 * f x ^ 2) - dltA x_1 * f x ^ 2) ≤ ∫ (x : Space), vvA x * f x ^ 2
  rw [B.2] at C
  --> C : ∑ x ∈ range 4, (((∫ (x_1 : Space), VA x x_1 * f x_1 ^ 2) - epsA x / 8 * ∫ (x_1 : Space), 1 / ‖x_1 - posA x‖ ^ 2 * f x_1 ^ 2) - dltA x * ∫ (x : Space), f x ^ 2) ≤ ∫ (x : Space), vvA x * f x ^ 2
  have D a ha := mul_le_mul_of_nonneg_left (hardy hf (posA a)) (ck a ha).1.le
  --> D : ∀ a < 4, epsA a / 8 * ∫ (x : Space), 1 / ‖x - posA a‖ ^ 2 * f x ^ 2 ≤ epsA a / 8 * (4 * ∫ (x : Space), gradSq f x)
  have E := mul_le_mul_of_nonneg_right su (show 0 ≤ ∫ x, gradSq f x from integral_nonneg fun _ => sum_nonneg fun _ _ => sq_nonneg _)
  --> E : (∑ a ∈ range 4, (thA a + epsA a)) * ∫ (x : Space), gradSq f x ≤ 1 * ∫ (x : Space), gradSq f x
  rw [show quad nkA MxA (fun i => ip (chiA i) f) = ∑ a ∈ range nkA, ∑ b ∈ range nkA, MxA a b * ((∫ y, chiA a y*f y) * ∫ y, chiA b y*f y) from sc fun _ _ => sc fun _ _ => by unfold ip; ring, QQA, form₁_self (.const 0) hf.trial] at b
  --> b : 0 ≤ (ttA 5 * ((∫ (x : Space), gradSq f x) / 2 + ∫ (x : Space), 0 * f x ^ 2) + ∑ a ∈ range 5, wwA 5 a * ∫ (x : Space), VA a x * (f x * f x)) + etaA * ip f f + ∑ a ∈ range nkA, ∑ b ∈ range nkA, MxA a b * ((∫ (y : Space), chiA a y * f y) * ∫ (y : Space), chiA b y * f y)
  rw [form₁_self (vwA k) hf.trial]
  --> ⊢ levA * ∫ (y : Space), f y ^ 2 ≤ ((∫ (x : Space), gradSq f x) / 2 + ∫ (x : Space), vvA x * f x ^ 2) + …
  simp [sum_range_succ, ttA, wwA, ip, ← sq] at b
  --> b : 0 ≤ ((thA 0 + thA 1 + thA 2 + thA 3) * ((∫ (x : Space), gradSq f x) / 2) + ((((∫ (x : Space), VA 0 x * f x ^ 2) + ∫ (x : Space), VA 1 x * f x ^ 2) + ∫ (x : Space), VA 2 x * f x ^ 2) + ∫ (x : Space), VA 3 x * f x ^ 2) + etaA * ∫ (x : Space), f x ^ 2) + …
  simp only [levA, sum_range_succ, sum_range_zero] at C E ⊢
  --> E : (0 + (thA 0 + epsA 0) + (thA 1 + epsA 1) + (thA 2 + epsA 2) + (thA 3 + epsA 3)) * ∫ (x : Space), gradSq f x ≤ 1 * ∫ (x : Space), gradSq f x
  --> ⊢ (-(0 + dltA 0 + dltA 1 + dltA 2 + dltA 3) - etaA) * ∫ (y : Space), f y ^ 2 ≤ …
  linarith [D 0 (by omega), D 1 (by omega), D 2 (by omega), D 3 (by omega)]
lemma onsA (k : Ker.Facts) (x : Config 21) : ∑ i, (∑ a ∈ range 4, ∑ t ∈ range 6, sqA a t*kkA |swA t| (‖x i-posA a‖^2) - kkA 0 0/2) - selfA/2 ≤ ∑ i, ∑ j ∈ Iio i, KK ‖x i-x j‖ := by
  have p : PosKernel fun x y : Space × ℝ => kkA (|x.2|+|y.2|) (‖x.1-y.1‖^2) := PosKernel.sum fun j hj => by
    --> j : ℕ;  hj : j ∈ range nK
    --> ⊢ PosKernel fun x y => kwA j (|x.2| + |y.2|) * Real.exp (-(1 / (1 / ka j + (|x.2| + |y.2|))) * ‖x.1 - y.1‖ ^ 2)
    obtain ⟨a,b⟩ := k.1.2 j (mem_range.1 hj)
    --> a : 0 < ka j;  b : 0 < kc j
    refine ((posKernel_cloud_overlap Prod.fst (s := fun x : Space × ℝ => 1/ka j/2+|x.2|) fun _ => by positivity).const_mul (a := kc j*√(1/ka j)^3) (by positivity)).congr fun x y => ?_
    --> x y : Space × ℝ
    --> ⊢ kc j * √(1 / ka j) ^ 3 * (Real.exp (-‖x.1 - y.1‖ ^ 2 / (1 / ka j / 2 + |x.2| + (1 / ka j / 2 + |y.2|))) / √(1 / ka j / 2 + |x.2| + (1 / ka j / 2 + |y.2|)) ^ 3) = …
    rw [show 1/ka j/2+|x.2|+(1/ka j/2+|y.2|) = 1/ka j+(|x.2|+|y.2|) by ring, kwA]
    --> ⊢ kc j * √(1 / ka j) ^ 3 * (Real.exp (-‖x.1 - y.1‖ ^ 2 / (1 / ka j + (|x.2| + |y.2|))) / √(1 / ka j + (|x.2| + |y.2|)) ^ 3) = kc j * √(1 / ka j) ^ 3 / √(1 / ka j + (|x.2| + |y.2|)) ^ 3 * …
    generalize 1/ka j+(|x.2|+|y.2|) = s; /-> s : ℝ  ⊢ kc j * √(1 / ka j) ^ 3 * (Real.exp (-‖x.1 - y.1‖ ^ 2 / s) / √s ^ 3) = kc j * √(1 / ka j) ^ 3 / √s ^ 3 * Real.exp (-(1 / s) * ‖x.1 - y.1‖ ^ 2) -/ ring_nf
  have e r : kkA 0 (r^2) = KK r := sc fun j hj => by
    --> r : ℝ;  j : ℕ;  hj : j < nK
    --> ⊢ kwA j 0 * Real.exp (-(1 / (1 / ka j + 0)) * r ^ 2) = kc j * Real.exp (-ka j * r ^ 2)
    have a := (k.1.2 j hj).1
    --> a : 0 < ka j
    rw [kwA, add_zero, one_div_one_div, mul_div_cancel_right₀ _ (by positivity)]
  have := p.onsager (fun i => (x i,0)) (range 4 ×ˢ range 6) (fun a => sqA a.1 a.2) fun a => (posA a.1, swA a.2)
  simp only [abs_zero, zero_add, sub_self, norm_zero, zero_pow two_ne_zero, sum_product, distA, e] at this
  --> this : ∑ x_1, (∑ x_2 ∈ range 4, ∑ x_3 ∈ range 6, sqA x_2 x_3 * kkA |swA x_3| (‖x x_1 - posA x_2‖ ^ 2) - kkA 0 0 / 2) - (∑ x ∈ range 4, ∑ x_1 ∈ range 6, ∑ x_2 ∈ range 4, ∑ x_3 ∈ range 6, sqA x x_1 * kkA (|swA x_1| + |swA x_3|) (dsqA x x_2) * sqA x_2 x_3) / 2 ≤ ∑ x_1, ∑ x_2 < x_1, KK ‖x x_1 - x x_2‖
  exact this
lemma lowerA (k : Ker.Facts) (h : OneA.Facts) (l : LowA.Facts) (a0 : At0.Facts) (a1 : At1.Facts) (a2 : At2.Facts) : lbA ≤ (molecule 21 11 geometryA).groundEnergy := by
  rw [(regular_molecule _ _ _).le_groundEnergy_iff_states]
  --> ⊢ ∀ (ψ : (Fin 21 → Space) → ℝ), (molecule 21 11 geometryA).IsState ψ → lbA ≤ (molecule 21 11 geometryA).energy ψ
  rintro ψ ⟨s,c,hP,h1⟩
  --> ψ : (Fin 21 → Space) → ℝ;  s : ContDiff ℝ (↑⊤) ψ;  c : HasCompactSupport ψ
  --> hP : (molecule 21 11 geometryA).Allowed ψ;  h1 : ∫ (x : Fin 21 → Space), ψ x ^ 2 = 1
  have hψ : Test ψ := ⟨s,c⟩
  have L s := lift_spin (up := 11) s (by omega) hψ (vwA k) (fun a ha => (cTA h (j := a) (by have := mem_range.1 (show a ∈ range nkA from ha); omega)).rapid) (oneA k h l)
  --> L : ∀ (s : ℕ), (↑(spinCount 21 11 s) * levA * ∫ (x : Config 21), ψ x ^ 2) - ∑ a ∈ range nkA, ∑ b ∈ range nkA, MxA a b * spinRdm₁ 11 ψ s (chiA a) (chiA b) ≤ ∑ i with spin 11 i = s, ((∫ (x : Config 21), gradSqOf i ψ x) / 2 + ∫ (x : Config 21), vvA (x i) * ψ x ^ 2)
  obtain ⟨-,-,⟨r3,r4⟩,r0,r1,r2,⟨d1,d2,d3⟩,-,-,fin,-⟩ := l
  --> r3 : poA 3 + nrA ≤ nkA;  r4 : ∀ i < nrA, roA (poA 3 + i) = 4
  --> r0 : poA 0 + M0 ≤ nkA ∧ ∀ p < M0, rnA (poA 0 + p) = cn0 p ∧ ∀ t < cn0 p, rxA (poA 0 + p) t = co0 p t ∧ dopA (riA (poA 0 + p) t) = 4 ∧ exA (dfA (riA (poA 0 + p) t)) = ea0 p ∧ ceA (dfA (riA (poA 0 + p) t)) = 0 ∧ ∀ k < 3, dpA (riA (poA 0 + p) t) k = pw0 p t k
  --> r1 : poA 1 + M1 ≤ nkA ∧ ∀ p < M1, rnA (poA 1 + p) = cn1 p ∧ ∀ t < cn1 p, rxA (poA 1 + p) t = co1 p t ∧ dopA (riA (poA 1 + p) t) = 4 ∧ exA (dfA (riA (poA 1 + p) t)) = ea1 p ∧ ceA (dfA (riA (poA 1 + p) t)) = 1 ∧ ∀ k < 3, dpA (riA (poA 1 + p) t) k = pw1 p t k
  --> r2 : poA 2 + M2 ≤ nkA ∧ ∀ p < M2, rnA (poA 2 + p) = cn2 p ∧ ∀ t < cn2 p, rxA (poA 2 + p) t = co2 p t ∧ dopA (riA (poA 2 + p) t) = 4 ∧ exA (dfA (riA (poA 2 + p) t)) = ea2 p ∧ ceA (dfA (riA (poA 2 + p) t)) = 2 ∧ ∀ k < 3, dpA (riA (poA 2 + p) t) k = pw2 p t k
  --> d1 : 2 * (rho0 + rho1) ≤ dsqA 0 1;  d2 : 2 * (rho0 + rho2) ≤ dsqA 0 2
  --> d3 : 2 * (rho1 + rho2) ≤ dsqA 1 2
  --> fin : lbA ≤ repA - selfA / 2 - 21 * kkA 0 0 / 2 - Co0 - Co1 - Co2 + 21 * levA - 2 * ∑ i ∈ range nrA, CBA (poA 3 + i) (poA 3 + i)
  have e0 p (hp : p < M0) : chiA (poA 0+p) = ph0 (posA 0) p := by
    rw [ph0, if_pos hp, chiA, (r0.2 p hp).1]; ext x; refine sc fun t ht => ?_
    --> x : Space;  t : ℕ;  ht : t < cn0 p
    --> ⊢ rxA (poA 0 + p) t * (fun t => dicA (riA (poA 0 + p) t)) t x = co0 p t * gto (ea0 p) (posA 0) (fun k => pw0 p t ↑k) x
    obtain ⟨a,b,c,d,e⟩ := (r0.2 p hp).2 t ht
    --> a : rxA (poA 0 + p) t = co0 p t;  b : dopA (riA (poA 0 + p) t) = 4
    --> c : exA (dfA (riA (poA 0 + p) t)) = ea0 p;  d : ceA (dfA (riA (poA 0 + p) t)) = 0
    --> e : ∀ k < 3, dpA (riA (poA 0 + p) t) k = pw0 p t k
    simp [dic_A h, a,b,c,d, ttA, wwA, V4A h, gfA, fun k : Fin 3 => e k k.2]
  have t0 := atom0 k a0 (posA 0) hψ hP h1
  --> t0 : 0 ≤ (∑ i, ∑ j < i, ∫ (x : Config 21), (Dn (posA 0) rho0 ![x i, x j])⁻¹ * ψ x ^ 2) + ∑ q ∈ range M0, ∑ s ∈ range M0, Bo0 q s * ∑ a ∈ range 2, spinRdm₁ 11 ψ a (ph0 (posA 0) q) (ph0 (posA 0) s) + Co0
  simp only [sum_range_succ, sum_range_zero, zero_add, mul_add, sum_add_distrib] at t0
  --> t0 : 0 ≤ … + (∑ x ∈ range M0, ∑ x_1 ∈ range M0, Bo0 x x_1 * spinRdm₁ 11 ψ 0 (ph0 (posA 0) x) (ph0 (posA 0) x_1) + ∑ x ∈ range M0, ∑ x_1 ∈ range M0, Bo0 x x_1 * spinRdm₁ 11 ψ 1 (ph0 (posA 0) x) (ph0 (posA 0) x_1)) + Co0
  have e1 p (hp : p < M1) : chiA (poA 1+p) = ph1 (posA 1) p := by
    rw [ph1, if_pos hp, chiA, (r1.2 p hp).1]; ext x; refine sc fun t ht => ?_
    --> x : Space;  t : ℕ;  ht : t < cn1 p
    --> ⊢ rxA (poA 1 + p) t * (fun t => dicA (riA (poA 1 + p) t)) t x = co1 p t * gto (ea1 p) (posA 1) (fun k => pw1 p t ↑k) x
    obtain ⟨a,b,c,d,e⟩ := (r1.2 p hp).2 t ht
    --> a : rxA (poA 1 + p) t = co1 p t;  b : dopA (riA (poA 1 + p) t) = 4
    --> c : exA (dfA (riA (poA 1 + p) t)) = ea1 p;  d : ceA (dfA (riA (poA 1 + p) t)) = 1
    --> e : ∀ k < 3, dpA (riA (poA 1 + p) t) k = pw1 p t k
    simp [dic_A h, a,b,c,d, ttA, wwA, V4A h, gfA, fun k : Fin 3 => e k k.2]
  have t1 := atom1 k a1 (posA 1) hψ hP h1
  --> t1 : 0 ≤ (∑ i, ∑ j < i, ∫ (x : Config 21), (Dn (posA 1) rho1 ![x i, x j])⁻¹ * ψ x ^ 2) + ∑ q ∈ range M1, ∑ s ∈ range M1, Bo1 q s * ∑ a ∈ range 2, spinRdm₁ 11 ψ a (ph1 (posA 1) q) (ph1 (posA 1) s) + Co1
  simp only [sum_range_succ, sum_range_zero, zero_add, mul_add, sum_add_distrib] at t1
  --> t1 : 0 ≤ … + (∑ x ∈ range M1, ∑ x_1 ∈ range M1, Bo1 x x_1 * spinRdm₁ 11 ψ 0 (ph1 (posA 1) x) (ph1 (posA 1) x_1) + ∑ x ∈ range M1, ∑ x_1 ∈ range M1, Bo1 x x_1 * spinRdm₁ 11 ψ 1 (ph1 (posA 1) x) (ph1 (posA 1) x_1)) + Co1
  have e2 p (hp : p < M2) : chiA (poA 2+p) = ph2 (posA 2) p := by
    rw [ph2, if_pos hp, chiA, (r2.2 p hp).1]; ext x; refine sc fun t ht => ?_
    --> x : Space;  t : ℕ;  ht : t < cn2 p
    --> ⊢ rxA (poA 2 + p) t * (fun t => dicA (riA (poA 2 + p) t)) t x = co2 p t * gto (ea2 p) (posA 2) (fun k => pw2 p t ↑k) x
    obtain ⟨a,b,c,d,e⟩ := (r2.2 p hp).2 t ht
    --> a : rxA (poA 2 + p) t = co2 p t;  b : dopA (riA (poA 2 + p) t) = 4
    --> c : exA (dfA (riA (poA 2 + p) t)) = ea2 p;  d : ceA (dfA (riA (poA 2 + p) t)) = 2
    --> e : ∀ k < 3, dpA (riA (poA 2 + p) t) k = pw2 p t k
    simp [dic_A h, a,b,c,d, ttA, wwA, V4A h, gfA, fun k : Fin 3 => e k k.2]
  have t2 := atom2 k a2 (posA 2) hψ hP h1
  --> t2 : 0 ≤ (∑ i, ∑ j < i, ∫ (x : Config 21), (Dn (posA 2) rho2 ![x i, x j])⁻¹ * ψ x ^ 2) + ∑ q ∈ range M2, ∑ s ∈ range M2, Bo2 q s * ∑ a ∈ range 2, spinRdm₁ 11 ψ a (ph2 (posA 2) q) (ph2 (posA 2) s) + Co2
  simp only [sum_range_succ, sum_range_zero, zero_add, mul_add, sum_add_distrib] at t2
  --> t2 : 0 ≤ … + (∑ x ∈ range M2, ∑ x_1 ∈ range M2, Bo2 x x_1 * spinRdm₁ 11 ψ 0 (ph2 (posA 2) x) (ph2 (posA 2) x_1) + ∑ x ∈ range M2, ∑ x_1 ∈ range M2, Bo2 x x_1 * spinRdm₁ 11 ψ 1 (ph2 (posA 2) x) (ph2 (posA 2) x_1)) + Co2
  have m s : ∑ a ∈ range nkA, ∑ b ∈ range nkA, MxA a b * spinRdm₁ 11 ψ s (chiA a) (chiA b) ≤ (∑ i ∈ range nrA, CBA (poA 3+i) (poA 3+i)) - (∑ p ∈ range M0, ∑ q ∈ range M0, Bo0 p q * spinRdm₁ 11 ψ s (ph0 (posA 0) p) (ph0 (posA 0) q)) - (∑ p ∈ range M1, ∑ q ∈ range M1, Bo1 p q * spinRdm₁ 11 ψ s (ph1 (posA 1) p) (ph1 (posA 1) q)) - (∑ p ∈ range M2, ∑ q ∈ range M2, Bo2 p q * spinRdm₁ 11 ψ s (ph2 (posA 2) p) (ph2 (posA 2) q)) := by
    have e i j : MxA i j = emb (poA 3) nrA (fun i j => if i = j then 1 else 0) i j - emb (poA 0) M0 Bo0 i j - emb (poA 1) M1 Bo1 i j - emb (poA 2) M2 Bo2 i j := rfl
    simp only [e, sub_mul, sum_sub_distrib, sum_emb r3, sum_emb r0.1, sum_emb r1.1, sum_emb r2.1]
    --> ⊢ ∑ i ∈ range nrA, ∑ j ∈ range nrA, (if i = j then 1 else 0) * spinRdm₁ 11 ψ s (chiA (poA 3 + i)) (chiA (poA 3 + j)) - ∑ i ∈ range M0, ∑ j ∈ range M0, Bo0 i j * spinRdm₁ 11 ψ s (chiA (poA 0 + i)) (chiA (poA 0 + j)) - ∑ i ∈ range M1, ∑ j ∈ range M1, Bo1 i j * spinRdm₁ 11 ψ s (chiA (poA 1 + i)) (chiA (poA 1 + j)) - ∑ i ∈ range M2, ∑ j ∈ range M2, Bo2 i j * spinRdm₁ 11 ψ s (chiA (poA 2 + i)) (chiA (poA 2 + j)) ≤ …
    refine sub_le_sub (sub_le_sub (sub_le_sub (sum_le_sum fun i hi => ?_) ?_) ?_) ?_
    --> i : ℕ;  hi : i ∈ range nrA  ⊢ … ≤ CBA (poA 3 + i) (poA 3 + i)
    · simp only [ite_mul, one_mul, zero_mul, sum_ite_eq, hi, if_true]
      --> ⊢ spinRdm₁ 11 ψ s (chiA (poA 3 + i)) (chiA (poA 3 + i)) ≤ CBA (poA 3 + i) (poA 3 + i)
      rw [mem_range] at hi
      --> hi : i < nrA
      have j : poA 3+i < 2*nkA := by omega
      refine (spinRdm₁_le s hP hψ.rapid (cTA h j).rapid).trans_eq ?_
      --> ⊢ (∫ (y : Space), chiA (poA 3 + i) y ^ 2) * ∫ (x : Config 21), ψ x ^ 2 = CBA (poA 3 + i) (poA 3 + i)
      rw [h1, mul_one, ← CB_A h j j]; simp only [sq]; refine (sendA h j (cTA h j)).symm.trans ?_
      --> ⊢ QQA (roA (poA 3 + i)) (bareA (poA 3 + i)) (chiA (poA 3 + i)) = ip (chiA (poA 3 + i)) (bareA (poA 3 + i))
      simp [r4 i hi, QQA, ttA, wwA, V4A h, ip, mul_comm]
    --> ⊢ … ≤ ∑ i ∈ range M0, ∑ j ∈ range M0, Bo0 i j * spinRdm₁ 11 ψ s (chiA (poA 0 + i)) (chiA (poA 0 + j))
    · exact (sc fun p hp => sc fun q hq => by rw [e0 p hp, e0 q hq]).le
    --> ⊢ … ≤ ∑ i ∈ range M1, ∑ j ∈ range M1, Bo1 i j * spinRdm₁ 11 ψ s (chiA (poA 1 + i)) (chiA (poA 1 + j))
    · exact (sc fun p hp => sc fun q hq => by rw [e1 p hp, e1 q hq]).le
    --> ⊢ … ≤ ∑ i ∈ range M2, ∑ j ∈ range M2, Bo2 i j * spinRdm₁ 11 ψ s (chiA (poA 2 + i)) (chiA (poA 2 + j))
    · exact (sc fun p hp => sc fun q hq => by rw [e2 p hp, e2 q hq]).le
  have S := add_spins (L 0) (L 1)
  --> S : (↑(spinCount 21 11 0) * levA * ∫ (x : Config 21), ψ x ^ 2) - ∑ a ∈ range nkA, ∑ b ∈ range nkA, MxA a b * spinRdm₁ 11 ψ 0 (chiA a) (chiA b) + ((↑(spinCount 21 11 1) * levA * ∫ (x : Config 21), ψ x ^ 2) - ∑ a ∈ range nkA, ∑ b ∈ range nkA, MxA a b * spinRdm₁ 11 ψ 1 (chiA a) (chiA b)) ≤ ∑ i, ((∫ (x : Config 21), gradSqOf i ψ x) / 2 + ∫ (x : Config 21), vvA (x i) * ψ x ^ 2)
  let P (V : Config 21 → ℝ) (v : ℝ) := HI (fun x => V x*ψ x^2) v
  have I {V} (w : Weight V) : P V (∫ x, V x*ψ x^2) := ⟨(w.mul_rapid (hψ.rapid.pow 2)).integrable, rfl⟩
  have ad {V W v w} (a : P V v) (b : P W w) : P (fun x => V x+W x) (v+w) := by
    simp only [P, add_mul]; /-> ⊢ HI (fun x => V x * ψ x ^ 2 + W x * ψ x ^ 2) (v + w) -/ exact ⟨a.1.add b.1, by rw [integral_add a.1 b.1, a.2, b.2]⟩
  have su (t : Finset (Fin 21)) {V : Fin 21 → Config 21 → ℝ} {v : Fin 21 → ℝ} (a : ∀ i, P (V i) (v i)) : P (fun x => ∑ i ∈ t, V i x) (∑ i ∈ t, v i) := by
    simp only [P, sum_mul]; /-> ⊢ HI (fun x => ∑ i ∈ t, V i x * ψ x ^ 2) (∑ i ∈ t, v i) -/ exact ⟨integrable_finsetSum _ fun i _ => (a i).1, (integral_finsetSum _ fun i _ => (a i).1).trans (sum_congr rfl fun i _ => (a i).2)⟩
  have W R ρ := su univ fun i => su (Iio i) fun j => I (Dnw k R ρ (fun x : Config 21 => ![x i,x j]) (by fun_prop))
  --> W : ∀ (R : Space) (ρ : ℝ), P (fun x => ∑ i, ∑ i_1 < i, (Dn R ρ ![x i, x i_1])⁻¹) (∑ i, ∑ i_1 < i, ∫ (x : Config 21), (Dn R ρ ![x i, x i_1])⁻¹ * ψ x ^ 2)
  have vw := vwA k
  --> vw : Weight vvA
  have T := ad (ad (I (.const (repA-selfA/2-21*kkA 0 0/2))) (su univ fun i => I (V := fun x => vvA (x i)) (by fun_prop))) (ad (ad (W (posA 0) rho0) (W (posA 1) rho1)) (W (posA 2) rho2))
  have U := integral_mono_ae T.1 (I (Weight.molecule 11 geometryA)).1 (by
    --> ⊢ (fun x => (fun x => repA - selfA / 2 - 21 * kkA 0 0 / 2 + ∑ i, vvA (x i) + (∑ i, ∑ i_1 < i, (Dn (posA 0) rho0 ![x i, x i_1])⁻¹ + ∑ i, ∑ i_1 < i, (Dn (posA 1) rho1 ![x i, x i_1])⁻¹ + ∑ i, ∑ i_1 < i, (Dn (posA 2) rho2 ![x i, x i_1])⁻¹)) x * ψ x ^ 2) ≤ᵐ[volume] fun x => (molecule 21 11 geometryA).potential x * ψ x ^ 2
    filter_upwards [ae_distinct] with x hx
    --> x : Config 21;  hx : ∀ (i j : Fin 21), i ≠ j → x i ≠ x j  ⊢ (… + …) * ψ x ^ 2 ≤ …
    refine mul_le_mul_of_nonneg_right ?_ (sq_nonneg _)
    --> ⊢ repA - selfA / 2 - 21 * kkA 0 0 / 2 + ∑ i, vvA (x i) + (∑ i, ∑ i_1 < i, (Dn (posA 0) rho0 ![x i, x i_1])⁻¹ + ∑ i, ∑ i_1 < i, (Dn (posA 1) rho1 ![x i, x i_1])⁻¹ + ∑ i, ∑ i_1 < i, (Dn (posA 2) rho2 ![x i, x i_1])⁻¹) ≤ (molecule 21 11 geometryA).potential x
    have a := onsA k x
    --> a : ∑ i, (∑ a ∈ range 4, ∑ t ∈ range 6, sqA a t * kkA |swA t| (‖x i - posA a‖ ^ 2) - kkA 0 0 / 2) - selfA / 2 ≤ ∑ i, ∑ j < i, KK ‖x i - x j‖
    have b := sum_le_sum (s := univ) fun i _ => sum_le_sum (s := Iio i) fun j hj => split k (d1.trans_eq (distA _ _).symm) (d2.trans_eq (distA _ _).symm) (d3.trans_eq (distA _ _).symm) (hx i j (mem_Iio.1 hj).ne')
    --> b : ∑ i, ∑ i_1 < i, (KK ‖x i - x i_1‖ + ((Dn (posA 0) rho0 ![x i, x i_1])⁻¹ + (Dn (posA 1) rho1 ![x i, x i_1])⁻¹ + (Dn (posA 2) rho2 ![x i, x i_1])⁻¹)) ≤ ∑ i, ∑ i_1 < i, 1 / ‖x i - x i_1‖
    simp only [vvA, sum_add_distrib, ← attA, molecule, coulomb, nrepA, sum_sub_distrib, sum_neg_distrib, sum_const, card_univ, Fintype.card_fin, nsmul_eq_mul, Nat.cast_ofNat] at a b ⊢
    --> a : ∑ x_1, ∑ a ∈ range 4, ∑ t ∈ range 6, sqA a t * kkA |swA t| (‖x x_1 - posA a‖ ^ 2) - 21 * (kkA 0 0 / 2) - selfA / 2 ≤ ∑ i, ∑ j < i, KK ‖x i - x j‖
    --> b : ∑ x_1, ∑ x_2 < x_1, KK ‖x x_1 - x x_2‖ + (∑ x_1, ∑ x_2 < x_1, (Dn (posA 0) rho0 ![x x_1, x x_2])⁻¹ + ∑ x_1, ∑ x_2 < x_1, (Dn (posA 1) rho1 ![x x_1, x x_2])⁻¹ + ∑ x_1, ∑ x_2 < x_1, (Dn (posA 2) rho2 ![x x_1, x x_2])⁻¹) ≤ ∑ i, ∑ i_1 < i, 1 / ‖x i - x i_1‖
    --> ⊢ repA - selfA / 2 - 21 * kkA 0 0 / 2 + (-∑ x_1, (List.map (fun n => n.1 / ‖x x_1 - n.2‖) geometryA).sum + ∑ x_1, ∑ x_2 ∈ range 4, ∑ t ∈ range 6, sqA x_2 t * kkA |swA t| (‖x x_1 - posA x_2‖ ^ 2)) + … ≤ ∑ x_1, ∑ j < x_1, 1 / ‖x x_1 - x j‖ - ∑ x_1, (List.map (fun n => n.1 / ‖x x_1 - n.2‖) geometryA).sum + repA
    linarith only [a,b])
  --> U : ∫ (x : Config 21), (fun x => repA - selfA / 2 - 21 * kkA 0 0 / 2 + ∑ i, vvA (x i) + (∑ i, ∑ i_1 < i, (Dn (posA 0) rho0 ![x i, x i_1])⁻¹ + ∑ i, ∑ i_1 < i, (Dn (posA 1) rho1 ![x i, x i_1])⁻¹ + ∑ i, ∑ i_1 < i, (Dn (posA 2) rho2 ![x i, x i_1])⁻¹)) x * ψ x ^ 2 ≤ ∫ (x : Config 21), (molecule 21 11 geometryA).potential x * ψ x ^ 2
  rw [T.2, integral_const_mul, h1] at U
  --> U : ((repA - selfA / 2 - 21 * kkA 0 0 / 2) * 1 + ∑ i, ∫ (x : Config 21), vvA (x i) * ψ x ^ 2) + (((∑ i, ∑ i_1 < i, ∫ (x : Config 21), (Dn (posA 0) rho0 ![x i, x i_1])⁻¹ * ψ x ^ 2) + ∑ i, ∑ i_1 < i, ∫ (x : Config 21), (Dn (posA 1) rho1 ![x i, x i_1])⁻¹ * ψ x ^ 2) + ∑ i, ∑ i_1 < i, ∫ (x : Config 21), (Dn (posA 2) rho2 ![x i, x i_1])⁻¹ * ψ x ^ 2) ≤ …
  rw [energy_eq (Weight.molecule _ _) hψ.trial]
  --> ⊢ lbA ≤ ∑ i, (∫ (x : Config 21), gradSqOf i ψ x) / (2 * (molecule 21 11 geometryA).mass i) + ∫ (x : Fin 21 → Space), (molecule 21 11 geometryA).potential x * ψ x ^ 2
  have ms i : (molecule 21 11 geometryA).mass i = 1 := rfl
  simp only [ms, mul_one]
  --> ⊢ lbA ≤ ∑ x, (∫ (x_1 : Config 21), gradSqOf x ψ x_1) / 2 + …
  rw [sum_add_distrib, h1, show spinCount 21 11 0 = 11 from rfl, show spinCount 21 11 1 = 10 from rfl] at S
  --> S : ↑11 * levA * 1 - … + (↑10 * levA * 1 - …) ≤ ∑ x, (∫ (x_1 : Config 21), gradSqOf x ψ x_1) / 2 + ∑ x, ∫ (x_1 : Config 21), vvA (x_1 x) * ψ x_1 ^ 2
  push_cast at S
  --> S : 11 * levA * 1 - … + (10 * levA * 1 - …) ≤ …
  linarith only [S, U, m 0, m 1, t0, t1, t2, fin]
end My
end
end

-- Module OneB
def OneB.Facts : Prop :=
  ((∀ «f» : ℕ, «f» < (Numerics.«nfB») → ((0 : ℝ) < (Numerics.«exB» «f»))) ∧ ((∀ «a» : ℕ, «a» < (5 : ℕ) → (∀ «i» : ℕ, «i» < (Numerics.«pnB» «a») → ((0 : ℝ) ≤ (Numerics.«peB» «a» «i»)))) ∧ (((Numerics.«pnB» (4 : ℕ)) = (1 : ℕ)) ∧ (((Numerics.«peB» (4 : ℕ) (0 : ℕ)) = (0 : ℝ)) ∧ … (the rest restates the numerics in Lean)
section
noncomputable section
namespace My
open QM Finset Numerics
def vrB (a : ℕ) (r : ℝ) := ∑ j ∈ range (pnB a), pcB a j * Real.exp (-peB a j * r^2)
def VB (a : ℕ) (x : Space) := vrB a ‖x - posB a‖
def gfB (f : ℕ) (l : ℕ → ℕ) := gto (exB f) (posB (ceB f)) fun k => l k
def dicB (d : ℕ) := lc 11 (tcB d) fun s x => VB (min s 4) x * gfB (dfB d) (tlB d s) x
def QQB (o : ℕ) (f g : Space → ℝ) := ttB o * form₁ (fun _ => 0) f g + ∑ a ∈ range 5, wwB o a * ∫ x, VB a x * (f x * g x)
def chiB (j : ℕ) := lc (rnB j) (rxB j) fun t => dicB (riB j t)
def bareB (j : ℕ) := lc (rnB j) (rxB j) fun t => dicB (dbB (riB j t))
lemma Xg_B (k f i g j t) : XgB k f i g j t = XdB k f i g j t := by
  have e m n : ∀ t, XtB m n k t = XdB k (itfB m) (itiB m) (itfB n) (itiB n) t := by
    induction m using Nat.strong_induction_on with | _ m ih =>
    --> ih : ∀ m_1 < m, ∀ (t : ℕ), XtB m_1 n k t = XdB k (itfB m_1) (itiB m_1) (itfB n) (itiB n) t
    intro t; rw [XtB]
    by_cases a : itiB m+itiB n < t
    --> a : itiB m + itiB n < t  ⊢ (long)
    · rw [if_pos a]; /-> ⊢ 0 = XdB k (itfB m) (itiB m) (itfB n) (itiB n) t -/ exact (qm_product_eq_zero a).symm
    --> a : ¬itiB m + itiB n < t  ⊢ (long)
    rw [if_neg a]
    --> ⊢ (if m = 0 then … else if itfB (m - 1) = itfB m ∧ itiB m = itiB (m - 1) + 1 then (if t = 0 then 0 else 1 / (2 * (exB (itfB m) + exB (itfB n))) * XtB (m - 1) n k (t - 1)) + exB (itfB n) * (geoB (ceB (itfB n)) k - geoB (ceB (itfB m)) k) / (exB (itfB m) + exB (itfB n)) * XtB (m - 1) n k t + (↑t + 1) * XtB (m - 1) n k (t + 1) else XdB k (itfB m) (itiB m) (itfB n) (itiB n) t) = XdB k (itfB m) (itiB m) (itfB n) (itiB n) t
    by_cases b : m = 0
    --> b : m = 0
    · rw [if_pos b]
    --> b : ¬m = 0
    rw [if_neg b]; refine ite_eq_right_iff.2 fun c => ?_
    --> c : itfB (m - 1) = itfB m ∧ itiB m = itiB (m - 1) + 1
    --> ⊢ (if t = 0 then 0 else 1 / (2 * (exB (itfB m) + exB (itfB n))) * XtB (m - 1) n k (t - 1)) + exB (itfB n) * (geoB (ceB (itfB n)) k - geoB (ceB (itfB m)) k) / (exB (itfB m) + exB (itfB n)) * XtB (m - 1) n k t + (↑t + 1) * XtB (m - 1) n k (t + 1) = XdB k (itfB m) (itiB m) (itfB n) (itiB n) t
    simp only [ih (m-1) (by omega), c.1, c.2, XdB, qm_product, Gaussian.expansion_left, Gaussian.raise]
    split_ifs <;> ring
  exact ite_eq_right_iff.2 fun c => by simp only [e, c]
section
variable (h : OneB.Facts)
include h
lemma VTB {a} (ha : a < 5) : Tempered (VB a) := by
  unfold VB vrB; refine Tempered.sum _ fun j hj => ?_
  --> j : ℕ;  hj : j ∈ range (pnB a)  ⊢ Tempered fun x => pcB a j * Real.exp (-peB a j * ‖x - posB a‖ ^ 2)
  have := tempered_gto (A := posB a) (l := 0) (h.1.2.1 a ha j (mem_range.1 hj))
  --> this : Tempered (gto (peB a j) (posB a) 0)
  unfold gto at this; simp only [Pi.zero_apply, pow_zero, prod_const_one, one_mul] at this
  --> this : Tempered fun x => Real.exp (-peB a j * ‖x - posB a‖ ^ 2)
  exact (Tempered.const _).mul this
lemma VWB {a} (ha : a < 5) : Weight (VB a) := (VTB h ha).slow.weight
lemma V4B (x) : VB 4 x = 1 := by obtain ⟨-,-,a,b,c,-⟩ := h.1; /-> a : pnB 4 = 1;  b : peB 4 0 = 0;  c : pcB 4 0 = 1 -/ simp [VB, vrB, a,b,c]
lemma epB {d} (hd : d < ndB) : 0 < exB (dfB d) := h.1.1 _ (h.1.2.2.2.2.2 d hd)
lemma dTB {d} (hd : d < ndB) : Trial (dicB d) := lcT fun s _ => (trial_gto (epB h hd)).tempered_mul (VTB h (by omega))
lemma QFB (o) : IsForm Trial (QQB o) := ((isL2Form_form₁ (Weight.const 0)).toIsForm.mul _).add (IsForm.sum isSubspace_trial fun a ha => (isForm_potential (VWB h (mem_range.1 ha))).mul _)
lemma Rd_B {f w} (hf : 0 < fqB f) (hw : w < 15) (ha : waB w < 5) (hb : wbB w < 5) (t u v) :
    ∫ x, VB (waB w) x * VB (wbB w) x * hermiteGauss (fqB f) ![t,u,v] (WithLp.toLp 2 (fun k : Fin 3 => fQB f k) - x) = RdB f w t u v := by
  have g f x k t a e : gdB f x k t (-(a+a)) e = qm_gauss_derivative t a (fQB f k-xQB x k)*e := by
    rw [gdB, gzB, gyB, neg_neg, add_self_div_two]
    --> ⊢ (if t = 0 then e else (if t = 1 then -(a + a) * (fQB f k - xQB x k) else if t = 2 then -(a + a) * (fQB f k - xQB x k) * (-(a + a) * (fQB f k - xQB x k)) + -(a + a) else if t = 3 then -(a + a) * (fQB f k - xQB x k) * (-(a + a) * (fQB f k - xQB x k) * (-(a + a) * (fQB f k - xQB x k)) + 3 * -(a + a)) else …) * e) = qm_gauss_derivative t a (fQB f k - xQB x k) * e
    generalize fQB f k-xQB x k = d
    --> d : ℝ
    --> ⊢ (if t = 0 then e else (if t = 1 then -(a + a) * d else if t = 2 then -(a + a) * d * (-(a + a) * d) + -(a + a) else if t = 3 then -(a + a) * d * (-(a + a) * d * (-(a + a) * d) + 3 * -(a + a)) else qm_gauss_derivative t a d) * e) = qm_gauss_derivative t a d * e
    have h0 : qm_gauss_derivative 0 a d = 1 := by rw [qm_gauss_derivative]; simp
    have h1 := qm_gauss_derivative.eq_1 1 a d
    --> h1 : qm_gauss_derivative 1 a d = if 1 = 0 then 1 else -2 * a * if 1 = 1 then d else d * qm_gauss_derivative (1 - 1) a d + ↑(1 - 1) * qm_gauss_derivative (1 - 2) a d
    have h2 := qm_gauss_derivative.eq_1 2 a d
    --> h2 : qm_gauss_derivative 2 a d = if 2 = 0 then 1 else -2 * a * if 2 = 1 then d else d * qm_gauss_derivative (2 - 1) a d + ↑(2 - 1) * qm_gauss_derivative (2 - 2) a d
    have h3 := qm_gauss_derivative.eq_1 3 a d
    --> h3 : qm_gauss_derivative 3 a d = if 3 = 0 then 1 else -2 * a * if 3 = 1 then d else d * qm_gauss_derivative (3 - 1) a d + ↑(3 - 1) * qm_gauss_derivative (3 - 2) a d
    norm_num at h1 h2 h3
    --> h1 : qm_gauss_derivative 1 a d = -(2 * a * d)
    --> h2 : qm_gauss_derivative 2 a d = -(2 * a * (d * qm_gauss_derivative 1 a d + qm_gauss_derivative 0 a d))
    --> h3 : qm_gauss_derivative 3 a d = -(2 * a * (d * qm_gauss_derivative 2 a d + 2 * qm_gauss_derivative 1 a d))
    split_ifs <;> subst_vars <;> (try simp only [h3,h2,h1,h0]) <;> ring
  have k y (hy : 0 ≤ xqB y) : HI (fun x : Space => xcB y * (Real.exp (-xqB y*‖x - WithLp.toLp 2 fun k : Fin 3 => xQB y k‖^2) * hermiteGauss (fqB f) ![t,u,v] (WithLp.toLp 2 (fun k : Fin 3 => fQB f k) - x))) (RxB f y t u v (alB f y)) := by
    have := tempered_gto (A := WithLp.toLp 2 fun k : Fin 3 => xQB y k) (l := 0) hy
    --> this : Tempered (gto (xqB y) (WithLp.toLp 2 fun k => xQB y ↑k) 0)
    unfold gto at this; simp only [Pi.zero_apply, pow_zero, prod_const_one, one_mul] at this
    --> this : Tempered fun x => Real.exp (-xqB y * ‖x - WithLp.toLp 2 fun k => xQB y ↑k‖ ^ 2)
    refine ⟨(this.slow.weight.mul_rapid (by fun_prop (disch := assumption))).integrable.const_mul _, ?_⟩
    --> ⊢ ∫ (x : Space), … x = RxB f y t u v (alB f y)
    rw [integral_const_mul, hermiteGauss_gaussian hf hy]
    --> ⊢ xcB y * (√(Real.pi / (fqB f + xqB y)) ^ 3 * hermiteGauss (fqB f * xqB y / (fqB f + xqB y)) ![t, u, v] ((WithLp.toLp 2 fun k => fQB f ↑k) - WithLp.toLp 2 fun k => xQB y ↑k)) = RxB f y t u v (alB f y)
    simp only [RxB, g]; simp [EtB, alB, hermiteGauss, Fin.prod_univ_three, nsq]; ring
  have := HI.sum (c := fun _ => 1) fun i hi => HI.sum (c := fun _ => 1) fun j hj => k (wxB w i j) (le_of_le_of_eq (add_nonneg (h.1.2.1 _ ha i hi) (h.1.2.1 _ hb j hj)) (by simp only [xqB, h.2.1 w hw i hi j hj]))
  --> this : HI (fun x => ∑ i ∈ range (pnB (waB w)), 1 * ∑ i_1 ∈ range (pnB (wbB w)), 1 * (xcB (wxB w i i_1) * (Real.exp (-xqB (wxB w i i_1) * ‖x - WithLp.toLp 2 fun k => xQB (wxB w i i_1) ↑k‖ ^ 2) * hermiteGauss (fqB f) ![t, u, v] ((WithLp.toLp 2 fun k => fQB f ↑k) - x)))) (∑ i ∈ range (pnB (waB w)), 1 * ∑ i_1 ∈ range (pnB (wbB w)), 1 * RxB f (wxB w i i_1) t u v (alB f (wxB w i i_1)))
  simp only [one_mul] at this
  --> this : HI (fun x => ∑ x_1 ∈ range (pnB (waB w)), ∑ x_2 ∈ range (pnB (wbB w)), xcB (wxB w x_1 x_2) * (Real.exp (-xqB (wxB w x_1 x_2) * ‖x - WithLp.toLp 2 fun k => xQB (wxB w x_1 x_2) ↑k‖ ^ 2) * …)) (∑ x ∈ range (pnB (waB w)), ∑ x_1 ∈ range (pnB (wbB w)), RxB f (wxB w x x_1) t u v (alB f (wxB w x x_1)))
  refine (this.of fun x => ?_).2
  --> x : Space
  --> ⊢ ∑ x_1 ∈ range (pnB (waB w)), ∑ x_2 ∈ range (pnB (wbB w)), xcB (wxB w x_1 x_2) * (Real.exp (-xqB (wxB w x_1 x_2) * ‖x - WithLp.toLp 2 fun k => xQB (wxB w x_1 x_2) ↑k‖ ^ 2) * …) = VB (waB w) x * VB (wbB w) x * hermiteGauss (fqB f) ![t, u, v] ((WithLp.toLp 2 fun k => fQB f ↑k) - x)
  simp only [VB, vrB]; rw [sum_mul_sum]; simp only [sum_mul]
  --> ⊢ … = ∑ x_1 ∈ range (pnB (waB w)), ∑ i ∈ range (pnB (wbB w)), pcB (waB w) x_1 * Real.exp (-peB (waB w) x_1 * ‖x - posB (waB w)‖ ^ 2) * (pcB (wbB w) i * Real.exp (-peB (wbB w) i * ‖x - posB (wbB w)‖ ^ 2)) * …
  refine sc fun i hi => sc fun j hj => ?_
  --> i : ℕ;  hi : i < pnB (waB w);  j : ℕ;  hj : j < pnB (wbB w)
  --> ⊢ xcB (wxB w i j) * (Real.exp (-xqB (wxB w i j) * ‖x - WithLp.toLp 2 fun k => xQB (wxB w i j) ↑k‖ ^ 2) * …) = pcB (waB w) i * Real.exp (-peB (waB w) i * ‖x - posB (waB w)‖ ^ 2) * (pcB (wbB w) j * Real.exp (-peB (wbB w) j * ‖x - posB (wbB w)‖ ^ 2)) * …
  rw [mul_mul_mul_comm, gprod (h.1.2.1 _ ha i hi) (h.1.2.1 _ hb j hj), distB]
  simp only [xcB, xQB, xqB, h.2.1 w hw i hi j hj, mul_assoc]; rfl
lemma Gm_B {d e} (hd : d < ndB) (he : e < ndB) : ip (dicB d) (dicB e) = GmB d e := by
  have k d e (hd : d < ndB) (he : e < ndB) (l : e ≤ d) : ip (dicB d) (dicB e) = GtB d e := by
    have z (a b : ℝ) : (if a = 0 then 0 else a*b) = a*b := by simp +contextual
    simp only [GtB, if_pos l, z]
    --> ⊢ ip (dicB d) (dicB e) = ∑ x ∈ range 11, tcB d x * ∑ x_1 ∈ range 11, tcB e x_1 * IiB d x e x_1 (fpB (dfB d) (dfB e)) (widB (min x 4) (min x_1 4))
    have a := epB h hd; have b := epB h he
    --> a : 0 < exB (dfB d);  b : 0 < exB (dfB e)
    refine ((HI.sum fun s _ => HI.sum fun r _ => (?_ : HI (fun x => VB (min s 4) x * VB (min r 4) x * (gfB (dfB d) (tlB d s) x * gfB (dfB e) (tlB e r) x)) _)).of fun x => ?_).2
    swap
    --> x : Space
    --> ⊢ ∑ i ∈ range 11, tcB d i * ∑ i_1 ∈ range 11, tcB e i_1 * (VB (min i 4) x * VB (min i_1 4) x * (gfB (dfB d) (tlB d i) x * gfB (dfB e) (tlB e i_1) x)) = dicB d x * dicB e x
    · simp only [dicB, lc, sum_mul]; simp only [mul_sum]; /-> ⊢ ∑ x_1 ∈ range 11, ∑ i ∈ range 11, tcB d x_1 * (tcB e i * (VB (min x_1 4) x * VB (min i 4) x * (gfB (dfB d) (tlB d x_1) x * gfB (dfB e) (tlB e i) x))) = ∑ x_1 ∈ range 11, ∑ i ∈ range 11, tcB d x_1 * (VB (min x_1 4) x * gfB (dfB d) (tlB d x_1) x) * (tcB e i * (VB (min i 4) x * gfB (dfB e) (tlB e i) x)) -/ exact sc fun _ _ => sc fun _ _ => by ring
    --> s : ℕ;  x✝¹ : s < 11;  r : ℕ;  x✝ : r < 11
    --> ⊢ HI (fun x => VB (min s 4) x * VB (min r 4) x * (gfB (dfB d) (tlB d s) x * gfB (dfB e) (tlB e r) x)) (IiB d s e r (fpB (dfB d) (dfB e)) (widB (min s 4) (min r 4)))
    have hs : min s 4 < 5 := by omega
    have hr : min r 4 < 5 := by omega
    have w := ((VTB h hs).mul (VTB h hr)).slow.weight
    --> w : Weight fun x => VB (min s 4) x * VB (min r 4) x
    refine ⟨(w.mul_rapid (by unfold gfB; fun_prop (disch := assumption))).integrable, (gto_potential (add_pos a b) w).trans ?_⟩
    --> ⊢ (hermiteSum (exB (dfB d)) (posB (ceB (dfB d))) (fun k => tlB d s ↑k) (exB (dfB e)) (posB (ceB (dfB e))) (fun k => tlB e r ↑k) fun t => ∫ (x : Space), VB (min s 4) x * VB (min r 4) x * hermiteGauss (exB (dfB d) + exB (dfB e)) t (productCentre (exB (dfB d)) (posB (ceB (dfB d))) (exB (dfB e)) (posB (ceB (dfB e))) - x)) = IiB d s e r (fpB (dfB d) (dfB e)) (widB (min s 4) (min r 4))
    have rg x f w t u v : RgB x f w t u v = RdB f w t u v := ite_eq_right_iff.2 fun c => by simp only [RtB, c, if_true]
    simp only [IiB, Xg_B, rg]
    --> ⊢ … = ∑ x ∈ range (tlB d s 0 + tlB e r 0 + 1), XdB 0 (dfB d) (tlB d s 0) (dfB e) (tlB e r 0) x * ∑ x_1 ∈ range (tlB d s 1 + tlB e r 1 + 1), XdB 1 (dfB d) (tlB d s 1) (dfB e) (tlB e r 1) x_1 * ∑ x_2 ∈ range (tlB d s 2 + tlB e r 2 + 1), XdB 2 (dfB d) (tlB d s 2) (dfB e) (tlB e r 2) x_2 * RdB (fpB (dfB d) (dfB e)) (widB (min s 4) (min r 4)) x x_1 x_2
    refine sc fun t _ => congrArg₂ _ rfl <| sc fun u _ => congrArg₂ _ rfl <| sc fun v _ => congrArg₂ _ rfl ?_
    --> t : ℕ;  x✝² : t < (fun k => tlB d s ↑k) 0 + (fun k => tlB e r ↑k) 0 + 1;  u : ℕ
    --> x✝¹ : u < (fun k => tlB d s ↑k) 1 + (fun k => tlB e r ↑k) 1 + 1;  v : ℕ
    --> x✝ : v < (fun k => tlB d s ↑k) 2 + (fun k => tlB e r ↑k) 2 + 1
    --> ⊢ (fun t => …) ![t, u, v] = RdB (fpB (dfB d) (dfB e)) (widB (min s 4) (min r 4)) t u v
    obtain ⟨p,q⟩ := h.2.2.1 _ hs _ hr
    --> p : widB (min s 4) (min r 4) < 15
    --> q : waB (widB (min s 4) (min r 4)) = min s 4 ∧ wbB (widB (min s 4) (min r 4)) = min r 4 ∨ waB (widB (min s 4) (min r 4)) = min r 4 ∧ wbB (widB (min s 4) (min r 4)) = min s 4
    have f := h.2.2.2.1 _ (h.1.2.2.2.2.2 d hd) _ (h.1.2.2.2.2.2 e he)
    --> f : f1B (fpB (dfB d) (dfB e)) = dfB d ∧ f2B (fpB (dfB d) (dfB e)) = dfB e ∨ f1B (fpB (dfB d) (dfB e)) = dfB e ∧ f2B (fpB (dfB d) (dfB e)) = dfB d
    rw [← Rd_B h (by rcases f with f|f <;> simp only [fqB, f] <;> linarith) p (by omega) (by omega)]
    --> ⊢ … = ∫ (x : Space), VB (waB (widB (min s 4) (min r 4))) x * VB (wbB (widB (min s 4) (min r 4))) x * hermiteGauss (fqB (fpB (dfB d) (dfB e))) ![t, u, v] ((WithLp.toLp 2 fun k => fQB (fpB (dfB d) (dfB e)) ↑k) - x)
    refine congrArg (integral volume) (funext fun x => congrArg₂ _ ?_ ?_)
    --> x : Space  ⊢ VB (min s 4) x * VB (min r 4) x = …
    · rcases q with q|q <;> simp only [q, mul_comm]
    --> x : Space  ⊢ hermiteGauss (exB (dfB d) + exB (dfB e)) ![t, u, v] … = …
    · rcases f with f|f <;> simp only [fqB, fQB, f, productCentre, posB, add_comm]
  unfold GmB; split_ifs with l
  --> l : e ≤ d  ⊢ ip (dicB d) (dicB e) = GtB d e
  · exact k d e hd he l
  --> l : ¬e ≤ d  ⊢ ip (dicB d) (dicB e) = GtB e d
  · rw [ipF.symm _ _ (dTB h hd) (dTB h he)]; /-> ⊢ ip (dicB e) (dicB d) = GtB e d -/ exact k e d he hd (by omega)
lemma dic_B (d x) : dicB d x = ttB (dopB d) * (-lap (gfB (dfB d) (dpB d)) x/2) + ∑ a ∈ range 5, wwB (dopB d) a * (VB a x * gfB (dfB d) (dpB d) x) := by
  simp [dicB, lc, gfB, lap_gto, sum_range_succ, Fin.sum_univ_three, tcB, tlB, V4B h, gto, Fin.prod_univ_three]; ring
lemma cTB {j} (hj : j < 2*nkB) : Trial (chiB j) := lcT fun t ht => dTB h (h.2.2.2.2.2.1 j hj t ht).1
lemma bTB {j} (hj : j < 2*nkB) : Trial (bareB j) := lcT fun t ht => dTB h (h.2.2.2.2.1 _ (h.2.2.2.2.2.1 j hj t ht).1).1
lemma sendB {j} (hj : j < 2*nkB) {f} (hf : Trial f) : QQB (roB j) (bareB j) f = ip (chiB j) f := by
  have a := h.2.2.2.2.2.1 j hj; have b := h.2.2.2.2.1
  --> a : ∀ t < rnB j, riB j t < ndB ∧ dopB (riB j t) = roB j
  --> b : ∀ d < ndB, dbB d < ndB ∧ dopB (dbB d) = 4 ∧ dfB (dbB d) = dfB d ∧ ∀ k < 3, dpB (dbB d) k = dpB d k
  rw [bareB, chiB, lcL (QFB h _) (fun t ht => dTB h (b _ (a t ht).1).1) hf, lcL ipF (fun t ht => dTB h (a t ht).1) hf]
  --> ⊢ ∑ i ∈ range (rnB j), rxB j i * QQB (roB j) (dicB (dbB (riB j i))) f = ∑ i ∈ range (rnB j), rxB j i * ip (dicB (riB j i)) f
  refine sc fun t ht => congrArg _ ?_
  --> t : ℕ;  ht : t < rnB j  ⊢ QQB (roB j) (dicB (dbB (riB j t))) f = ip (dicB (riB j t)) f
  obtain ⟨hd,e⟩ := a t ht
  --> hd : riB j t < ndB;  e : dopB (riB j t) = roB j
  rw [← e]; generalize riB j t = d at *
  --> d : ℕ;  hd : d < ndB;  e : dopB d = roB j  ⊢ QQB (dopB d) (dicB (dbB d)) f = ip (dicB d) f
  obtain ⟨-,x,y,z⟩ := b d hd
  --> x : dopB (dbB d) = 4;  y : dfB (dbB d) = dfB d;  z : ∀ k < 3, dpB (dbB d) k = dpB d k
  have : dicB (dbB d) = gfB (dfB d) (dpB d) := by ext; /-> x✝ : Space  ⊢ dicB (dbB d) x✝ = gfB (dfB d) (dpB d) x✝ -/ simp [dic_B h, x, y, ttB, wwB, V4B h, gfB, fun k : Fin 3 => z k k.2]
  have g : Trial (gfB (dfB d) (dpB d)) := trial_gto (epB h hd)
  have l : Trial (lap (gfB (dfB d) (dpB d))) := trial_lap_gto (epB h hd)
  have I := HI.sum (c := wwB (dopB d)) fun a ha => (⟨((VWB h ha).mul_rapid (by fun_prop)).integrable, rfl⟩ : HI (fun x => VB a x * (gfB (dfB d) (dpB d) x * f x)) _)
  --> I : HI (fun x => ∑ i ∈ range 5, wwB (dopB d) i * (VB i x * (gfB (dfB d) (dpB d) x * f x))) (∑ i ∈ range 5, wwB (dopB d) i * ∫ (x : Space), (fun x => VB i x * (gfB (dfB d) (dpB d) x * f x)) x)
  rw [this, QQB, green₁ (h := fun x => -lap (gfB (dfB d) (dpB d)) x/2) [] (.const 0) g hf (by fun_prop) (fun _ _ => contDiff_gto.contDiffAt) (by simp), ← I.2, ← integral_const_mul, ← integral_add (by fun_prop) I.1]
  --> ⊢ ∫ (a : Space), ttB (dopB d) * (-lap (gfB (dfB d) (dpB d)) a / 2 * f a) + ∑ i ∈ range 5, wwB (dopB d) i * (VB i a * (gfB (dfB d) (dpB d) a * f a)) = ip (dicB d) f
  simp only [ip, dic_B h, add_mul, sum_mul, mul_assoc]
lemma CB_B {j i} (hj : j < 2*nkB) (hi : i < 2*nkB) : ip (chiB j) (bareB i) = CBB j i := by
  have a := h.2.2.2.2.2.1; have b := h.2.2.2.2.1
  --> a : ∀ j < 2 * nkB, ∀ t < rnB j, riB j t < ndB ∧ dopB (riB j t) = roB j
  --> b : ∀ d < ndB, dbB d < ndB ∧ dopB (dbB d) = 4 ∧ dfB (dbB d) = dfB d ∧ ∀ k < 3, dpB (dbB d) k = dpB d k
  rw [bareB, lcR ipF (fun t ht => dTB h (b _ (a i hi t ht).1).1) (cTB h hj)]
  --> ⊢ ∑ i_1 ∈ range (rnB i), rxB i i_1 * ip (chiB j) (dicB (dbB (riB i i_1))) = CBB j i
  refine sc fun t ht => congrArg _ ?_
  --> t : ℕ;  ht : t < rnB i  ⊢ ip (chiB j) (dicB (dbB (riB i t))) = GXB j (dbB (riB i t))
  have k := (b _ (a i hi t ht).1).1
  --> k : dbB (riB i t) < ndB
  rw [chiB, lcL ipF (fun t ht => dTB h (a j hj t ht).1) (dTB h k)]
  --> ⊢ ∑ i_1 ∈ range (rnB j), rxB j i_1 * ip (dicB (riB j i_1)) (dicB (dbB (riB i t))) = GXB j (dbB (riB i t))
  exact sc fun u hu => congrArg _ (Gm_B h (a j hj u hu).1 k)
lemma siteB {a} (ha : a < 4) {f} (hf : Trial f) : 0 ≤ QQB a f f + ∑ i ∈ range (ncB a), ip (chiB (loB a+i)) f^2 := by
  obtain ⟨-,-,-,-,-,-,⟨g0,gm,gg⟩,k,-⟩ := id h
  --> g0 : mgB 0 = 0;  gm : 0 ≤ mgB nmB;  gg : ∀ i < nmB, 0 ≤ mgB i ∧ mgB i < mgB (i + 1)
  obtain ⟨tp,tl,c,z,p⟩ := k a ha
  --> tp : 0 < thB a
  --> tl : 0 ≤ ∑ j ∈ range (pnB a), if peB a j = 0 then pcB a j else min 0 (pcB a j * Real.exp (-peB a j * mgB nmB ^ 2))
  --> c : ∀ t < ncB a, cllB a t < cLB a ∧ loB a + t < nkB ∧ roB (loB a + t) = a
  --> p : psd (ncB a) fun i j => -CBB (loB a + i) (loB a + j) - if i = j then 1 else 0
  have pe := h.1.2.1 a (by omega)
  --> pe : ∀ i < pnB a, 0 ≤ peB a i
  have cv : Continuous fun r => vrB a r/thB a := by unfold vrB; /-> ⊢ Continuous fun r => (∑ j ∈ range (pnB a), pcB a j * Real.exp (-peB a j * r ^ 2)) / thB a -/ fun_prop
  have mo {e r s : ℝ} (he : 0 ≤ e) (hr : 0 ≤ r) (l : r ≤ s) : Real.exp (-e*s^2) ≤ Real.exp (-e*r^2) := by simp only [neg_mul]; gcongr
  have few := count cv (posB a) (cLB a) (ncB a) (cllB a) (cmB a) (fun t => mgB (ciB a t)) (fun l hl m hm R hR n => by
    --> l : ℕ;  hl : l ≤ cLB a;  m : ℕ;  hm : m < 2 * l + 1;  R : ℝ → ℝ;  hR : Test R
    --> n : ∀ t < ncB a, cllB a t = l → cmB a t = m → R (mgB (ciB a t)) = 0
    --> ⊢ 0 ≤ radialEnergy (fun x => 1) (fun r => vrB a r / thB a) l R
    obtain ⟨x,y,z⟩ := z l (by omega)
    --> x : zxB a l nmB = 0
    --> y : ∀ i < nmB, max (zxB a l i ^ 2 + zxB a l i) (zyB a l i ^ 2 + zyB a l i) + max (mgB i * ((zyB a l i - zxB a l i) / (mgB (i + 1) - mgB i))) (mgB (i + 1) * ((zyB a l i - zxB a l i) / (mgB (i + 1) - mgB i))) ≤ ↑l * (↑l + 1) + 2 * min (mgB i ^ 2 * vlB a i) (mgB (i + 1) ^ 2 * vlB a i)
    --> z : ∀ i < nmB, zxB a l (i + 1) ≤ zyB a l i ∨ ∀ m < 2 * l + 1, cidB a l i + m < ncB a ∧ cllB a (cidB a l i + m) = l ∧ cmB a (cidB a l i + m) = m ∧ ciB a (cidB a l i + m) = i + 1
    refine ric (w := vlB a) (x := zxB a l) (y := zyB a l) hR cv g0 gm x gg (fun i hi r hr => ?_) (fun r hr => ?_) y fun i hi => (z i hi).imp id fun k => ?_
    --> i : ℕ;  hi : i < nmB;  r : ℝ;  hr : r ∈ Set.Icc (mgB i) (mgB (i + 1))  ⊢ vlB a i ≤ vrB a r / thB a
    · refine div_le_div_of_nonneg_right (sum_le_sum fun j hj => ?_) tp.le
      --> j : ℕ;  hj : j ∈ range (pnB a)
      --> ⊢ min (pcB a j * Real.exp (-peB a j * mgB i ^ 2)) (pcB a j * Real.exp (-peB a j * mgB (i + 1) ^ 2)) ≤ pcB a j * Real.exp (-peB a j * r ^ 2)
      have e := pe j (mem_range.1 hj)
      --> e : 0 ≤ peB a j
      rcases le_total 0 (pcB a j) with s|s
      --> s : 0 ≤ pcB a j
      · exact min_le_of_right_le (mul_le_mul_of_nonneg_left (mo e ((gg i hi).1.trans hr.1) hr.2) s)
      --> s : pcB a j ≤ 0
      · exact min_le_of_left_le (mul_le_mul_of_nonpos_left (mo e (gg i hi).1 hr.1) s)
    --> r : ℝ;  hr : mgB nmB ≤ r  ⊢ 0 ≤ vrB a r / thB a
    · refine div_nonneg (tl.trans (sum_le_sum fun j hj => ?_)) tp.le
      --> j : ℕ;  hj : j ∈ range (pnB a)
      --> ⊢ (if peB a j = 0 then pcB a j else min 0 (pcB a j * Real.exp (-peB a j * mgB nmB ^ 2))) ≤ pcB a j * Real.exp (-peB a j * r ^ 2)
      split_ifs with e
      --> e : peB a j = 0  ⊢ pcB a j ≤ pcB a j * Real.exp (-peB a j * r ^ 2)
      · simp [e]
      --> e : ¬peB a j = 0
      --> ⊢ min 0 (pcB a j * Real.exp (-peB a j * mgB nmB ^ 2)) ≤ pcB a j * Real.exp (-peB a j * r ^ 2)
      rcases le_total 0 (pcB a j) with s|s
      --> s : 0 ≤ pcB a j
      · exact min_le_of_left_le (by positivity)
      --> s : pcB a j ≤ 0
      · exact min_le_of_right_le (mul_le_mul_of_nonpos_left (mo (pe j (mem_range.1 hj)) gm hr) s)
    --> i : ℕ;  hi : i < nmB
    --> k : ∀ m < 2 * l + 1, cidB a l i + m < ncB a ∧ cllB a (cidB a l i + m) = l ∧ cmB a (cidB a l i + m) = m ∧ ciB a (cidB a l i + m) = i + 1
    --> ⊢ R (mgB (i + 1)) = 0
    · obtain ⟨a,b,c,d⟩ := k m hm
      --> ha : a✝ < 4;  tp : 0 < thB a✝
      --> tl : 0 ≤ ∑ j ∈ range (pnB a✝), if peB a✝ j = 0 then pcB a✝ j else min 0 (pcB a✝ j * Real.exp (-peB a✝ j * mgB nmB ^ 2))
      --> c✝ : ∀ t < ncB a✝, cllB a✝ t < cLB a✝ ∧ loB a✝ + t < nkB ∧ roB (loB a✝ + t) = a✝
      --> p : psd (ncB a✝) fun i j => -CBB (loB a✝ + i) (loB a✝ + j) - if i = j then 1 else 0
      --> pe : ∀ i < pnB a✝, 0 ≤ peB a✝ i;  cv : Continuous fun r => vrB a✝ r / thB a✝;  hl : l ≤ cLB a✝
      --> n : ∀ t < ncB a✝, cllB a✝ t = l → cmB a✝ t = m → R (mgB (ciB a✝ t)) = 0;  x : zxB a✝ l nmB = 0
      --> y : ∀ i < nmB, max (zxB a✝ l i ^ 2 + zxB a✝ l i) (zyB a✝ l i ^ 2 + zyB a✝ l i) + max (mgB i * ((zyB a✝ l i - zxB a✝ l i) / (mgB (i + 1) - mgB i))) (mgB (i + 1) * ((zyB a✝ l i - zxB a✝ l i) / (mgB (i + 1) - mgB i))) ≤ ↑l * (↑l + 1) + 2 * min (mgB i ^ 2 * vlB a✝ i) (mgB (i + 1) ^ 2 * vlB a✝ i)
      --> z : ∀ i < nmB, zxB a✝ l (i + 1) ≤ zyB a✝ l i ∨ ∀ m < 2 * l + 1, cidB a✝ l i + m < ncB a✝ ∧ cllB a✝ (cidB a✝ l i + m) = l ∧ cmB a✝ (cidB a✝ l i + m) = m ∧ ciB a✝ (cidB a✝ l i + m) = i + 1
      --> k : ∀ m < 2 * l + 1, cidB a✝ l i + m < ncB a✝ ∧ cllB a✝ (cidB a✝ l i + m) = l ∧ cmB a✝ (cidB a✝ l i + m) = m ∧ ciB a✝ (cidB a✝ l i + m) = i + 1
      --> a : cidB a✝ l i + m < ncB a✝;  b : cllB a✝ (cidB a✝ l i + m) = l;  c : cmB a✝ (cidB a✝ l i + m) = m
      --> d : ciB a✝ (cidB a✝ l i + m) = i + 1
      rw [← d]; exact n _ a b c) fun t ht => (c t ht).1
  --> few : FewBelow Test (form₁ fun x => vrB a ‖x - posB a‖ / thB a) 0 (ncB a)
  have w := (VWB h (a := a) (by omega)).div_const (thB a)
  --> w : Weight fun x => VB a x / thB a
  have lt i (hi : i < ncB a) : loB a+i < 2*nkB := by have := c i hi; /-> this : cllB a i < cLB a ∧ loB a + i < nkB ∧ roB (loB a + i) = a -/ omega
  have s i hi f (hf : Trial f) : QQB a (bareB (loB a+i)) f = ip (chiB (loB a+i)) f := Eq.trans (by rw [(c i hi).2.2]) (sendB h (lt i hi) hf)
  refine ((QFB h a).finite_rank_le (u := fun i => bareB (loB a+i)) (d := fun _ => 1) ((fewBelow_trial w few).mono fun f hf => ⟨hf, fun k => ?_⟩) (fun i hi => bTB h (lt i hi)) (by simp) (psd_congr p fun i hi j hj => ?_) f hf).trans_eq (congrArg _ (sc fun i hi => ?_))
  --> hf✝ : Trial f✝;  k : 0 ≤ form₁ (fun x => VB a x / thB a) f f - 0 * ∫ (x : Space), f x ^ 2
  --> ⊢ 0 ≤ QQB a f f
  · refine (mul_nonneg tp.le k).trans_eq ?_
    --> ⊢ thB a * (form₁ (fun x => VB a x / thB a) f f - 0 * ∫ (x : Space), f x ^ 2) = QQB a f f
    rw [QQB, form₁_self w hf, form₁_self (.const 0) hf]
    --> ⊢ thB a * (((∫ (x : Space), gradSq f x) / 2 + ∫ (x : Space), VB a x / thB a * f x ^ 2) - 0 * ∫ (x : Space), f x ^ 2) = ttB a * ((∫ (x : Space), gradSq f x) / 2 + ∫ (x : Space), 0 * f x ^ 2) + ∑ a_1 ∈ range 5, wwB a a_1 * ∫ (x : Space), VB a_1 x * (f x * f x)
    simp [ttB, wwB, ha, ha.not_gt, show a < 5 by omega, div_mul_eq_mul_div, integral_div, ← sq]; /-> ⊢ thB a * ((∫ (x : Space), gradSq f x) / 2 + (∫ (a_1 : Space), VB a a_1 * f a_1 ^ 2) / thB a) = thB a * ((∫ (x : Space), gradSq f x) / 2) + ∫ (x : Space), VB a x * f x ^ 2 -/ field_simp
  --> i : ℕ;  hi : i < ncB a;  j : ℕ;  hj : j < ncB a
  --> ⊢ (-CBB (loB a + i) (loB a + j) - if i = j then 1 else 0) = -QQB a (bareB (loB a + i)) (bareB (loB a + j)) - if i = j then 1 else 0
  · rw [s i hi _ (bTB h (lt j hj)), CB_B h (lt i hi) (lt j hj)]
  --> i : ℕ;  hi : i < ncB a  ⊢ QQB a (bareB (loB a + i)) f ^ 2 / 1 = ip (chiB (loB a + i)) f ^ 2
  · rw [s i hi _ hf, div_one]
end
end My
end
end

-- Module LowB
def LowB.Facts : Prop :=
  (((0 : ℝ) < (Numerics.«etaB»)) ∧ (∀ «i» : ℕ, «i» < (Numerics.«nkB») → ((Numerics.«roB» ((Numerics.«nkB») + «i»)) = (5 : ℕ)))) ∧
  (Numerics.psd (Numerics.«nkB») fun «i» «j» : ℕ => ((((((2 : ℝ) * (Numerics.«zzB» «i» «j»)) - (Numerics.«CBB» ((Numerics.«nkB») + «i») … (the rest restates the numerics in Lean)
section
noncomputable section
namespace My
open QM Finset Numerics
lemma bodyB (h : OneB.Facts) (l : LowB.Facts) {f} (hf : Trial f) : 0 ≤ QQB 5 f f + etaB * ip f f + quad nkB MxB fun i => ip (chiB i) f := by
  obtain ⟨⟨e,r⟩,p,-⟩ := l
  --> e : 0 < etaB;  r : ∀ i < nkB, roB (nkB + i) = 5
  --> p : psd nkB fun i j => 2 * zzB i j - CBB (nkB + i) (nkB + j) - ∑ a ∈ range 4, ∑ m ∈ range (ncB a), eeB (loB a + m) i * eeB (loB a + m) j - 1 / etaB * (GwB j (nkB + i) - ∑ d ∈ range nkB, zzB i d * GwB j d) + MxB i j
  set y := fun i => ip (chiB i) f
  --> ⊢ 0 ≤ QQB 5 f f + etaB * ip f f + quad nkB MxB y
  have b i (hi : i < nkB) := bTB h (j := nkB+i) (by omega)
  --> b : ∀ i < nkB, Trial (bareB (nkB + i))
  have c i (hi : i < nkB) := cTB h (j := i) (by omega)
  --> c : ∀ i < nkB, Trial (chiB i)
  have d i (hi : i < ndB) := dTB h hi
  --> d : ∀ i < ndB, Trial (dicB i)
  have s i (hi : i < nkB) f (hf : Trial f) : QQB 5 (bareB (nkB+i)) f = ip (chiB (nkB+i)) f := r i hi ▸ sendB h (by omega) hf
  let u := lc nkB y fun i => bareB (nkB+i)
  let W i := (-1:ℝ) • lc nkB (zzB i) chiB + chiB (nkB+i)
  have hW i (_ : i < nkB) : Trial (W i) := ipF.closed _ _ _ (lcT c) (cTB h (by omega))
  have iW i (hi : i < nkB) g (hg : Trial g) : ip g (W i) = ip g (chiB (nkB+i)) - ∑ j ∈ range nkB, zzB i j * ip g (chiB j) := by
    rw [ipF.linear g hg _ _ _ (lcT c) (cTB h (j := nkB+i) (by omega)), lcR ipF c hg]; /-> ⊢ -1 * ∑ i_1 ∈ range nkB, zzB i i_1 * ip g (chiB i_1) + ip g (chiB (nkB + i)) = … -/ ring
  have cc j (hj : j < 2*nkB) i (hi : i < 2*nkB) : ip (chiB j) (chiB i) = CCB j i := by
    have a := h.2.2.2.2.2.1
    --> a : ∀ j < 2 * nkB, ∀ t < rnB j, riB j t < ndB ∧ dopB (riB j t) = roB j
    refine (lcR ipF (fun t ht => dTB h (a i hi t ht).1) (cTB h hj)).trans (sc fun t ht => congrArg _ ?_)
    --> t : ℕ;  ht : t < rnB i  ⊢ ip (chiB j) (dicB (riB i t)) = GXB j (riB i t)
    have k := (a i hi t ht).1
    --> k : riB i t < ndB
    rw [chiB, lcL ipF (fun t ht => dTB h (a j hj t ht).1) (dTB h k)]
    --> ⊢ ∑ i_1 ∈ range (rnB j), rxB j i_1 * ip (dicB (riB j i_1)) (dicB (riB i t)) = GXB j (riB i t)
    exact sc fun u hu => congrArg _ (Gm_B h (a j hj u hu).1 k)
  have sy f g : ip f g = ip g f := by simp only [ip, mul_comm]
  have gw j (hj : j < nkB) m (hm : m < 2*nkB) : ip (W j) (chiB m) = GwB j m := by
    rw [sy, iW j hj _ (cTB h hm), cc m hm _ (by omega)]
    --> ⊢ CCB m (nkB + j) - ∑ j_1 ∈ range nkB, zzB j j_1 * ip (chiB m) (chiB j_1) = GwB j m
    exact congrArg _ (sc fun e he => by rw [cc m hm e (by omega)])
  let w := lc nkB y W
  have hu : Trial u := lcT b
  have hw : Trial w := lcT hW
  have hv := ipF.closed (-1) u f hu hf
  --> hv : Trial (-1 • u + f)
  have e1 : QQB 5 u u = quad nkB (fun i j => CBB (nkB+i) (nkB+j)) y := by
    rw [lcL (QFB h 5) b hu]; refine sc fun i hi => ?_
    --> i : ℕ;  hi : i < nkB
    --> ⊢ y i * QQB 5 (bareB (nkB + i)) u = ∑ j ∈ range nkB, y i * (fun i j => CBB (nkB + i) (nkB + j)) i j * y j
    rw [s i hi u hu, lcR ipF b (cTB h (by omega)), mul_sum]; /-> ⊢ ∑ i_1 ∈ range nkB, y i * (y i_1 * ip (chiB (nkB + i)) (bareB (nkB + i_1))) = … -/ exact sc fun j hj => by rw [CB_B h (by omega) (by omega)]; /-> j : ℕ;  hj : j < nkB  ⊢ y i * (y j * CBB (nkB + i) (nkB + j)) = y i * (fun i j => CBB (nkB + i) (nkB + j)) i j * y j -/ ring
  have e2 : ip w w = quad nkB (fun i j => GwB j (nkB+i) - ∑ d ∈ range nkB, zzB i d * GwB j d) y := by
    rw [lcL ipF hW hw]; refine sc fun i hi => ?_
    --> i : ℕ;  hi : i < nkB  ⊢ y i * ip (W i) w = ∑ j ∈ range nkB, y i * … i j * y j
    rw [lcR ipF hW (hW i hi), mul_sum]; refine sc fun j hj => ?_
    --> j : ℕ;  hj : j < nkB  ⊢ y i * (y j * ip (W i) (W j)) = …
    rw [sy, iW i hi _ (hW j hj), gw j hj _ (by omega), sc fun m (hm : m < nkB) => congrArg (zzB i m*·) (gw j hj m (by omega))]; /-> ⊢ y i * (y j * (GwB j (nkB + i) - ∑ i_1 ∈ range nkB, zzB i i_1 * GwB j i_1)) = … -/ ring
  have e3 : ip w f = QQB 5 u f - quad nkB zzB y := by
    rw [lcL ipF hW hf, lcL (QFB h 5) b hf, quad, ← sum_sub_distrib]; refine sc fun i hi => ?_
    --> i : ℕ;  hi : i < nkB
    --> ⊢ y i * ip (W i) f = y i * QQB 5 (bareB (nkB + i)) f - ∑ j ∈ range nkB, y i * zzB i j * y j
    rw [sy, iW i hi f hf, s i hi f hf]; /-> ⊢ y i * (ip f (chiB (nkB + i)) - ∑ j ∈ range nkB, zzB i j * ip f (chiB j)) = y i * ip (chiB (nkB + i)) f - … -/ simp only [sy f, mul_sub, mul_sum, mul_assoc, y]
  have e4 a (ha : a < 4) : 0 ≤ QQB a ((-1:ℝ) • u+f) ((-1:ℝ) • u+f) + ∑ m ∈ range (ncB a), quad nkB (fun i j => eeB (loB a+m) i*eeB (loB a+m) j) y := by
    refine (siteB h ha hv).trans_eq (congrArg _ (sc fun m hm => ?_))
    --> m : ℕ;  hm : m < ncB a
    --> ⊢ ip (chiB (loB a + m)) (-1 • u + f) ^ 2 = quad nkB (fun i j => eeB (loB a + m) i * eeB (loB a + m) j) y
    have k := ((h.2.2.2.2.2.2.2.1 a ha).2.2.1 m hm).2.1
    --> k : loB a + m < nkB
    generalize loB a+m = j at k
    --> j : ℕ;  k : j < nkB  ⊢ ip (chiB j) (-1 • u + f) ^ 2 = quad nkB (fun i j_1 => eeB j i * eeB j j_1) y
    have : ip (chiB j) ((-1:ℝ) • u+f) = ∑ i ∈ range nkB, y i*eeB j i := by
      rw [ipF.linear _ (c j k) _ _ _ hu hf, lcR ipF b (c j k), sc fun i (hi : i < nkB) => congrArg (y i*·) (CB_B h (j := j) (i := nkB+i) (by omega) (by omega))]
      --> ⊢ -1 * ∑ i ∈ range nkB, y i * CBB j (nkB + i) + ip (chiB j) f = ∑ i ∈ range nkB, y i * eeB j i
      simp [eeB, mul_sub, k, y]; /-> ⊢ -∑ x ∈ range nkB, ip (chiB x) f * CBB j (nkB + x) + ip (chiB j) f = ip (chiB j) f - ∑ x ∈ range nkB, ip (chiB x) f * CBB j (nkB + x) -/ ring
    rw [this, sq, sum_mul_sum]; /-> ⊢ ∑ i ∈ range nkB, ∑ j_1 ∈ range nkB, y i * eeB j i * (y j_1 * eeB j j_1) = … -/ exact sc fun _ _ => sc fun _ _ => by ring
  have e5 := sum_nonneg fun a ha => e4 a (mem_range.1 ha)
  --> e5 : 0 ≤ ∑ i ∈ range 4, (QQB i (-1 • u + f) (-1 • u + f) + ∑ m ∈ range (ncB i), quad nkB (fun i_1 j => eeB (loB i + m) i_1 * eeB (loB i + m) j) y)
  have su g : ∑ a ∈ range 4, QQB a g g = QQB 5 g g := by simp [QQB, sum_range_succ, ttB, wwB]; ring
  rw [sum_add_distrib, su, fsq (QFB h 5) hu hf] at e5
  --> e5 : 0 ≤ (-1) ^ 2 * QQB 5 u u + 2 * -1 * QQB 5 u f + QQB 5 f f + ∑ x ∈ range 4, ∑ m ∈ range (ncB x), quad nkB (fun i j => eeB (loB x + m) i * eeB (loB x + m) j) y
  have e6 : 0 ≤ 1/etaB*ip w w + 2*ip w f + etaB*ip f f := by
    have : 0 ≤ ip ((1/etaB) • w+f) ((1/etaB) • w+f) := integral_nonneg fun _ => mul_self_nonneg _
    rw [fsq ipF hw hf] at this; /-> this : 0 ≤ (1 / etaB) ^ 2 * ip w w + 2 * (1 / etaB) * ip w f + ip f f -/ exact (mul_nonneg e.le this).trans_eq (by field_simp)
  have := quad_nonneg p y
  --> this : 0 ≤ quad nkB (fun i j => 2 * zzB i j - CBB (nkB + i) (nkB + j) - ∑ a ∈ range 4, ∑ m ∈ range (ncB a), eeB (loB a + m) i * eeB (loB a + m) j - 1 / etaB * (GwB j (nkB + i) - ∑ d ∈ range nkB, zzB i d * GwB j d) + MxB i j) y
  rw [quad_add, quad_sub, quad_mul, ← e2] at this
  --> this : 0 ≤ quad nkB (fun i j => …) y - 1 / etaB * ip w w + quad nkB MxB y
  simp only [quad_sub, quad_mul, quad_sum] at this
  --> this : 0 ≤ 2 * quad nkB zzB y - quad nkB (fun i j => CBB (nkB + i) (nkB + j)) y - ∑ x ∈ range 4, ∑ a ∈ range (ncB x), quad nkB (fun i j => eeB (loB x + a) i * eeB (loB x + a) j) y - 1 / etaB * ip w w + quad nkB MxB y
  linarith
def vvB (x : Space) := ∑ a ∈ range 4, (-chg a*(1/‖x-posB a‖) + ∑ t ∈ range 6, sqB a t*kkB |swB t| (‖x-posB a‖^2))
lemma vwB (k : Ker.Facts) : Weight vvB := Weight.sum _ fun a _ => Weight.add (by fun_prop) <| Weight.sum _ fun t _ => Weight.const_mul (Weight.sum _ fun j hj => by
  --> ⊢ Weight fun x => kwB j |swB t| * Real.exp (-(1 / (1 / ka j + |swB t|)) * ‖x - posB a‖ ^ 2)
  have p := (k.1.2 j (mem_range.1 hj)).1
  --> p : 0 < ka j
  have := tempered_gto (a := 1/(1/ka j+|swB t|)) (A := posB a) (l := 0) (by positivity)
  --> this : Tempered (gto (1 / (1 / ka j + |swB t|)) (posB a) 0)
  unfold gto at this; simp only [Pi.zero_apply, pow_zero, prod_const_one, one_mul] at this
  --> this : Tempered fun x => Real.exp (-(1 / (1 / ka j + |swB t|)) * ‖x - posB a‖ ^ 2)
  exact this.slow.weight.const_mul _) _
lemma oneB (k : Ker.Facts) (h : OneB.Facts) (l : LowB.Facts) (f) (hf : Test f) : levB * ∫ y, f y^2 ≤ form₁ vvB f f + ∑ a ∈ range nkB, ∑ b ∈ range nkB, MxB a b * ((∫ y, chiB a y*f y) * ∫ y, chiB b y*f y) := by
  have b := bodyB h l hf.trial
  --> b : 0 ≤ QQB 5 f f + etaB * ip f f + quad nkB MxB fun i => ip (chiB i) f
  obtain ⟨-,-,-,-,-,-,-,⟨n0,g0,g1,su⟩,ck,-⟩ := l
  --> n0 : 0 < ngB;  g0 : ugB 0 = 0;  g1 : ugB ngB = 0;  su : ∑ a ∈ range 4, (thB a + epsB a) ≤ 1
  --> ck : ∀ a < 4, 0 < epsB a / 8 ∧ ∀ i < ngB, -dltB a ≤ PUB a (ugB i) (ugB (i + 1)) 0 + ∑ k ∈ range 4, min 0 (PUB a (ugB i) (ugB (i + 1)) (k + 1))
  have I {V : Space → ℝ} (w : Weight V) : Integrable fun x => V x*f x^2 := (w.mul_rapid (hf.rapid.pow 2)).integrable
  have A a (ha : a < 4) : HI (fun x => VB a x*f x^2 - epsB a/8*(1/‖x-posB a‖^2*f x^2) - dltB a*f x^2) ((∫ x, VB a x*f x^2) - epsB a/8*(∫ x, 1/‖x-posB a‖^2*f x^2) - dltB a*∫ x, f x^2) := by
    have x := I (VWB h (a := a) (by omega))
    --> x : Integrable (fun x => VB a x * f x ^ 2) volume
    have y := (I (V := fun x => 1/‖x-posB a‖^2) (by fun_prop)).const_mul (epsB a/8)
    --> y : Integrable (fun x => epsB a / 8 * (1 / ‖x - posB a‖ ^ 2 * f x ^ 2)) volume
    have z := I (.const (dltB a))
    --> z : Integrable (fun x => dltB a * f x ^ 2) volume
    exact ⟨(x.sub y).sub z, by rw [integral_sub (by exact x.sub y) z, integral_sub x y, integral_const_mul, integral_const_mul]⟩
  have B := HI.sum (c := fun _ => 1) A
  --> B : HI (fun x => ∑ i ∈ range 4, 1 * (VB i x * f x ^ 2 - epsB i / 8 * (1 / ‖x - posB i‖ ^ 2 * f x ^ 2) - dltB i * f x ^ 2)) (∑ i ∈ range 4, 1 * (((∫ (x : Space), VB i x * f x ^ 2) - epsB i / 8 * ∫ (x : Space), 1 / ‖x - posB i‖ ^ 2 * f x ^ 2) - dltB i * ∫ (x : Space), f x ^ 2))
  simp only [one_mul] at B
  --> B : HI (fun x => ∑ x_1 ∈ range 4, (VB x_1 x * f x ^ 2 - epsB x_1 / 8 * (1 / ‖x - posB x_1‖ ^ 2 * f x ^ 2) - dltB x_1 * f x ^ 2)) (∑ x ∈ range 4, (((∫ (x_1 : Space), VB x x_1 * f x_1 ^ 2) - epsB x / 8 * ∫ (x_1 : Space), 1 / ‖x_1 - posB x‖ ^ 2 * f x_1 ^ 2) - dltB x * ∫ (x : Space), f x ^ 2))
  have C := integral_mono_ae B.1 (I (vwB k)) (by
    --> ⊢ (fun x => ∑ x_1 ∈ range 4, (VB x_1 x * f x ^ 2 - epsB x_1 / 8 * (1 / ‖x - posB x_1‖ ^ 2 * f x ^ 2) - dltB x_1 * f x ^ 2)) ≤ᵐ[volume] fun x => vvB x * f x ^ 2
    filter_upwards [ae_all_iff.2 fun a : ℕ => volume.ae_ne (posB a)] with x hx
    --> x : Space;  hx : ∀ (i : ℕ), x ≠ posB i  ⊢ … ≤ vvB x * f x ^ 2
    rw [vvB, sum_mul]; refine sum_le_sum fun a ha => ?_
    --> a : ℕ;  ha : a ∈ range 4
    --> ⊢ VB a x * f x ^ 2 - epsB a / 8 * (1 / ‖x - posB a‖ ^ 2 * f x ^ 2) - dltB a * f x ^ 2 ≤ (-chg a * (1 / ‖x - posB a‖) + ∑ t ∈ range 6, sqB a t * kkB |swB t| (‖x - posB a‖ ^ 2)) * f x ^ 2
    rw [mem_range] at ha
    --> ha : a < 4
    have r := norm_pos_iff.2 (sub_ne_zero.2 (hx a))
    --> r : 0 < ‖x - posB a‖
    have := (((minorant_poles (n := 4) (epsB a/8) (-chg a) (.inl (ck a ha).1)).add (Minorant.sum (J := 6) fun t _ => Minorant.sum fun j hj => minorant_gaussian (a := 1/(1/ka j+|swB t|)) (sqB a t*kwB j |swB t|) (one_div_nonneg.2 (add_nonneg (one_div_nonneg.2 (k.1.2 j hj).1.le) (abs_nonneg _))))).add (Minorant.sum fun j hj => minorant_gaussian (-pcB a j) (h.1.2.1 a (by omega) j hj))).le (g := ugB) (ck a ha).2 n0 g0.ge r (g0.le.trans r.le) (.inl g1)
    --> this : -dltB a ≤ epsB a / 8 / ‖x - posB a‖ ^ 2 + -chg a / ‖x - posB a‖ + ∑ j ∈ range 6, ∑ j_1 ∈ range nK, sqB a j * kwB j_1 |swB j| * Real.exp (-(1 / (1 / ka j_1 + |swB j|)) * ‖x - posB a‖ ^ 2) + ∑ j ∈ range (pnB a), -pcB a j * Real.exp (-peB a j * ‖x - posB a‖ ^ 2)
    have := mul_le_mul_of_nonneg_right this (sq_nonneg (f x))
    --> this : -dltB a * f x ^ 2 ≤ (… + …) * f x ^ 2
    simp only [VB, vrB, kkB, mul_sum, mul_assoc, neg_mul, sum_neg_distrib, div_eq_mul_inv] at this ⊢
    --> this : -(dltB a * f x ^ 2) ≤ (epsB a * (8⁻¹ * (‖x - posB a‖ ^ 2)⁻¹) + -(chg a * ‖x - posB a‖⁻¹) + ∑ x_1 ∈ range 6, ∑ x_2 ∈ range nK, sqB a x_1 * (kwB x_2 |swB x_1| * Real.exp (-(1 * ((1 * (ka x_2)⁻¹ + |swB x_1|)⁻¹ * ‖x - posB a‖ ^ 2)))) + -∑ x_1 ∈ range (pnB a), pcB a x_1 * Real.exp (-(peB a x_1 * ‖x - posB a‖ ^ 2))) * f x ^ 2
    --> ⊢ (∑ x_1 ∈ range (pnB a), pcB a x_1 * Real.exp (-(peB a x_1 * ‖x - posB a‖ ^ 2))) * f x ^ 2 - epsB a * (8⁻¹ * (1 * ((‖x - posB a‖ ^ 2)⁻¹ * f x ^ 2))) - dltB a * f x ^ 2 ≤ (-(chg a * (1 * ‖x - posB a‖⁻¹)) + ∑ x_1 ∈ range 6, ∑ i ∈ range nK, sqB a x_1 * (kwB i |swB x_1| * Real.exp (-(1 * ((1 * (ka i)⁻¹ + |swB x_1|)⁻¹ * ‖x - posB a‖ ^ 2))))) * f x ^ 2
    linarith)
  --> C : ∫ (x : Space), ∑ x_1 ∈ range 4, (VB x_1 x * f x ^ 2 - epsB x_1 / 8 * (1 / ‖x - posB x_1‖ ^ 2 * f x ^ 2) - dltB x_1 * f x ^ 2) ≤ ∫ (x : Space), vvB x * f x ^ 2
  rw [B.2] at C
  --> C : ∑ x ∈ range 4, (((∫ (x_1 : Space), VB x x_1 * f x_1 ^ 2) - epsB x / 8 * ∫ (x_1 : Space), 1 / ‖x_1 - posB x‖ ^ 2 * f x_1 ^ 2) - dltB x * ∫ (x : Space), f x ^ 2) ≤ ∫ (x : Space), vvB x * f x ^ 2
  have D a ha := mul_le_mul_of_nonneg_left (hardy hf (posB a)) (ck a ha).1.le
  --> D : ∀ a < 4, epsB a / 8 * ∫ (x : Space), 1 / ‖x - posB a‖ ^ 2 * f x ^ 2 ≤ epsB a / 8 * (4 * ∫ (x : Space), gradSq f x)
  have E := mul_le_mul_of_nonneg_right su (show 0 ≤ ∫ x, gradSq f x from integral_nonneg fun _ => sum_nonneg fun _ _ => sq_nonneg _)
  --> E : (∑ a ∈ range 4, (thB a + epsB a)) * ∫ (x : Space), gradSq f x ≤ 1 * ∫ (x : Space), gradSq f x
  rw [show quad nkB MxB (fun i => ip (chiB i) f) = ∑ a ∈ range nkB, ∑ b ∈ range nkB, MxB a b * ((∫ y, chiB a y*f y) * ∫ y, chiB b y*f y) from sc fun _ _ => sc fun _ _ => by unfold ip; ring, QQB, form₁_self (.const 0) hf.trial] at b
  --> b : 0 ≤ (ttB 5 * ((∫ (x : Space), gradSq f x) / 2 + ∫ (x : Space), 0 * f x ^ 2) + ∑ a ∈ range 5, wwB 5 a * ∫ (x : Space), VB a x * (f x * f x)) + etaB * ip f f + ∑ a ∈ range nkB, ∑ b ∈ range nkB, MxB a b * ((∫ (y : Space), chiB a y * f y) * ∫ (y : Space), chiB b y * f y)
  rw [form₁_self (vwB k) hf.trial]
  --> ⊢ levB * ∫ (y : Space), f y ^ 2 ≤ ((∫ (x : Space), gradSq f x) / 2 + ∫ (x : Space), vvB x * f x ^ 2) + …
  simp [sum_range_succ, ttB, wwB, ip, ← sq] at b
  --> b : 0 ≤ ((thB 0 + thB 1 + thB 2 + thB 3) * ((∫ (x : Space), gradSq f x) / 2) + ((((∫ (x : Space), VB 0 x * f x ^ 2) + ∫ (x : Space), VB 1 x * f x ^ 2) + ∫ (x : Space), VB 2 x * f x ^ 2) + ∫ (x : Space), VB 3 x * f x ^ 2) + etaB * ∫ (x : Space), f x ^ 2) + …
  simp only [levB, sum_range_succ, sum_range_zero] at C E ⊢
  --> E : (0 + (thB 0 + epsB 0) + (thB 1 + epsB 1) + (thB 2 + epsB 2) + (thB 3 + epsB 3)) * ∫ (x : Space), gradSq f x ≤ 1 * ∫ (x : Space), gradSq f x
  --> ⊢ (-(0 + dltB 0 + dltB 1 + dltB 2 + dltB 3) - etaB) * ∫ (y : Space), f y ^ 2 ≤ …
  linarith [D 0 (by omega), D 1 (by omega), D 2 (by omega), D 3 (by omega)]
lemma onsB (k : Ker.Facts) (x : Config 21) : ∑ i, (∑ a ∈ range 4, ∑ t ∈ range 6, sqB a t*kkB |swB t| (‖x i-posB a‖^2) - kkB 0 0/2) - selfB/2 ≤ ∑ i, ∑ j ∈ Iio i, KK ‖x i-x j‖ := by
  have p : PosKernel fun x y : Space × ℝ => kkB (|x.2|+|y.2|) (‖x.1-y.1‖^2) := PosKernel.sum fun j hj => by
    --> j : ℕ;  hj : j ∈ range nK
    --> ⊢ PosKernel fun x y => kwB j (|x.2| + |y.2|) * Real.exp (-(1 / (1 / ka j + (|x.2| + |y.2|))) * ‖x.1 - y.1‖ ^ 2)
    obtain ⟨a,b⟩ := k.1.2 j (mem_range.1 hj)
    --> a : 0 < ka j;  b : 0 < kc j
    refine ((posKernel_cloud_overlap Prod.fst (s := fun x : Space × ℝ => 1/ka j/2+|x.2|) fun _ => by positivity).const_mul (a := kc j*√(1/ka j)^3) (by positivity)).congr fun x y => ?_
    --> x y : Space × ℝ
    --> ⊢ kc j * √(1 / ka j) ^ 3 * (Real.exp (-‖x.1 - y.1‖ ^ 2 / (1 / ka j / 2 + |x.2| + (1 / ka j / 2 + |y.2|))) / √(1 / ka j / 2 + |x.2| + (1 / ka j / 2 + |y.2|)) ^ 3) = …
    rw [show 1/ka j/2+|x.2|+(1/ka j/2+|y.2|) = 1/ka j+(|x.2|+|y.2|) by ring, kwB]
    --> ⊢ kc j * √(1 / ka j) ^ 3 * (Real.exp (-‖x.1 - y.1‖ ^ 2 / (1 / ka j + (|x.2| + |y.2|))) / √(1 / ka j + (|x.2| + |y.2|)) ^ 3) = kc j * √(1 / ka j) ^ 3 / √(1 / ka j + (|x.2| + |y.2|)) ^ 3 * …
    generalize 1/ka j+(|x.2|+|y.2|) = s; ring_nf
  have e r : kkB 0 (r^2) = KK r := sc fun j hj => by
    --> r : ℝ;  j : ℕ;  hj : j < nK
    --> ⊢ kwB j 0 * Real.exp (-(1 / (1 / ka j + 0)) * r ^ 2) = kc j * Real.exp (-ka j * r ^ 2)
    have a := (k.1.2 j hj).1
    --> a : 0 < ka j
    rw [kwB, add_zero, one_div_one_div, mul_div_cancel_right₀ _ (by positivity)]
  have := p.onsager (fun i => (x i,0)) (range 4 ×ˢ range 6) (fun a => sqB a.1 a.2) fun a => (posB a.1, swB a.2)
  simp only [abs_zero, zero_add, sub_self, norm_zero, zero_pow two_ne_zero, sum_product, distB, e] at this
  --> this : ∑ x_1, (∑ x_2 ∈ range 4, ∑ x_3 ∈ range 6, sqB x_2 x_3 * kkB |swB x_3| (‖x x_1 - posB x_2‖ ^ 2) - kkB 0 0 / 2) - (∑ x ∈ range 4, ∑ x_1 ∈ range 6, ∑ x_2 ∈ range 4, ∑ x_3 ∈ range 6, sqB x x_1 * kkB (|swB x_1| + |swB x_3|) (dsqB x x_2) * sqB x_2 x_3) / 2 ≤ ∑ x_1, ∑ x_2 < x_1, KK ‖x x_1 - x x_2‖
  exact this
lemma lowerB (k : Ker.Facts) (h : OneB.Facts) (l : LowB.Facts) (a0 : At0.Facts) (a1 : At1.Facts) (a2 : At2.Facts) : lbB ≤ (molecule 21 11 geometryB).groundEnergy := by
  rw [(regular_molecule _ _ _).le_groundEnergy_iff_states]
  --> ⊢ ∀ (ψ : (Fin 21 → Space) → ℝ), (molecule 21 11 geometryB).IsState ψ → lbB ≤ (molecule 21 11 geometryB).energy ψ
  rintro ψ ⟨s,c,hP,h1⟩
  --> ψ : (Fin 21 → Space) → ℝ;  s : ContDiff ℝ (↑⊤) ψ;  c : HasCompactSupport ψ
  --> hP : (molecule 21 11 geometryB).Allowed ψ;  h1 : ∫ (x : Fin 21 → Space), ψ x ^ 2 = 1
  have hψ : Test ψ := ⟨s,c⟩
  have L s := lift_spin (up := 11) s (by omega) hψ (vwB k) (fun a ha => (cTB h (j := a) (by have := mem_range.1 (show a ∈ range nkB from ha); omega)).rapid) (oneB k h l)
  --> L : ∀ (s : ℕ), (↑(spinCount 21 11 s) * levB * ∫ (x : Config 21), ψ x ^ 2) - ∑ a ∈ range nkB, ∑ b ∈ range nkB, MxB a b * spinRdm₁ 11 ψ s (chiB a) (chiB b) ≤ ∑ i with spin 11 i = s, ((∫ (x : Config 21), gradSqOf i ψ x) / 2 + ∫ (x : Config 21), vvB (x i) * ψ x ^ 2)
  obtain ⟨-,-,⟨r3,r4⟩,r0,r1,r2,⟨d1,d2,d3⟩,-,-,fin,-⟩ := l
  --> r3 : poB 3 + nrB ≤ nkB;  r4 : ∀ i < nrB, roB (poB 3 + i) = 4
  --> r0 : poB 0 + M0 ≤ nkB ∧ ∀ p < M0, rnB (poB 0 + p) = cn0 p ∧ ∀ t < cn0 p, rxB (poB 0 + p) t = co0 p t ∧ dopB (riB (poB 0 + p) t) = 4 ∧ exB (dfB (riB (poB 0 + p) t)) = ea0 p ∧ ceB (dfB (riB (poB 0 + p) t)) = 0 ∧ ∀ k < 3, dpB (riB (poB 0 + p) t) k = pw0 p t k
  --> r1 : poB 1 + M1 ≤ nkB ∧ ∀ p < M1, rnB (poB 1 + p) = cn1 p ∧ ∀ t < cn1 p, rxB (poB 1 + p) t = co1 p t ∧ dopB (riB (poB 1 + p) t) = 4 ∧ exB (dfB (riB (poB 1 + p) t)) = ea1 p ∧ ceB (dfB (riB (poB 1 + p) t)) = 1 ∧ ∀ k < 3, dpB (riB (poB 1 + p) t) k = pw1 p t k
  --> r2 : poB 2 + M2 ≤ nkB ∧ ∀ p < M2, rnB (poB 2 + p) = cn2 p ∧ ∀ t < cn2 p, rxB (poB 2 + p) t = co2 p t ∧ dopB (riB (poB 2 + p) t) = 4 ∧ exB (dfB (riB (poB 2 + p) t)) = ea2 p ∧ ceB (dfB (riB (poB 2 + p) t)) = 2 ∧ ∀ k < 3, dpB (riB (poB 2 + p) t) k = pw2 p t k
  --> d1 : 2 * (rho0 + rho1) ≤ dsqB 0 1;  d2 : 2 * (rho0 + rho2) ≤ dsqB 0 2
  --> d3 : 2 * (rho1 + rho2) ≤ dsqB 1 2
  --> fin : lbB ≤ repB - selfB / 2 - 21 * kkB 0 0 / 2 - Co0 - Co1 - Co2 + 21 * levB - 2 * ∑ i ∈ range nrB, CBB (poB 3 + i) (poB 3 + i)
  have e0 p (hp : p < M0) : chiB (poB 0+p) = ph0 (posB 0) p := by
    rw [ph0, if_pos hp, chiB, (r0.2 p hp).1]; ext x; refine sc fun t ht => ?_
    --> x : Space;  t : ℕ;  ht : t < cn0 p
    --> ⊢ rxB (poB 0 + p) t * (fun t => dicB (riB (poB 0 + p) t)) t x = co0 p t * gto (ea0 p) (posB 0) (fun k => pw0 p t ↑k) x
    obtain ⟨a,b,c,d,e⟩ := (r0.2 p hp).2 t ht
    --> a : rxB (poB 0 + p) t = co0 p t;  b : dopB (riB (poB 0 + p) t) = 4
    --> c : exB (dfB (riB (poB 0 + p) t)) = ea0 p;  d : ceB (dfB (riB (poB 0 + p) t)) = 0
    --> e : ∀ k < 3, dpB (riB (poB 0 + p) t) k = pw0 p t k
    simp [dic_B h, a,b,c,d, ttB, wwB, V4B h, gfB, fun k : Fin 3 => e k k.2]
  have t0 := atom0 k a0 (posB 0) hψ hP h1
  --> t0 : 0 ≤ (∑ i, ∑ j < i, ∫ (x : Config 21), (Dn (posB 0) rho0 ![x i, x j])⁻¹ * ψ x ^ 2) + ∑ q ∈ range M0, ∑ s ∈ range M0, Bo0 q s * ∑ a ∈ range 2, spinRdm₁ 11 ψ a (ph0 (posB 0) q) (ph0 (posB 0) s) + Co0
  simp only [sum_range_succ, sum_range_zero, zero_add, mul_add, sum_add_distrib] at t0
  --> t0 : 0 ≤ … + (∑ x ∈ range M0, ∑ x_1 ∈ range M0, Bo0 x x_1 * spinRdm₁ 11 ψ 0 (ph0 (posB 0) x) (ph0 (posB 0) x_1) + ∑ x ∈ range M0, ∑ x_1 ∈ range M0, Bo0 x x_1 * spinRdm₁ 11 ψ 1 (ph0 (posB 0) x) (ph0 (posB 0) x_1)) + Co0
  have e1 p (hp : p < M1) : chiB (poB 1+p) = ph1 (posB 1) p := by
    rw [ph1, if_pos hp, chiB, (r1.2 p hp).1]; ext x; refine sc fun t ht => ?_
    --> x : Space;  t : ℕ;  ht : t < cn1 p
    --> ⊢ rxB (poB 1 + p) t * (fun t => dicB (riB (poB 1 + p) t)) t x = co1 p t * gto (ea1 p) (posB 1) (fun k => pw1 p t ↑k) x
    obtain ⟨a,b,c,d,e⟩ := (r1.2 p hp).2 t ht
    --> a : rxB (poB 1 + p) t = co1 p t;  b : dopB (riB (poB 1 + p) t) = 4
    --> c : exB (dfB (riB (poB 1 + p) t)) = ea1 p;  d : ceB (dfB (riB (poB 1 + p) t)) = 1
    --> e : ∀ k < 3, dpB (riB (poB 1 + p) t) k = pw1 p t k
    simp [dic_B h, a,b,c,d, ttB, wwB, V4B h, gfB, fun k : Fin 3 => e k k.2]
  have t1 := atom1 k a1 (posB 1) hψ hP h1
  --> t1 : 0 ≤ (∑ i, ∑ j < i, ∫ (x : Config 21), (Dn (posB 1) rho1 ![x i, x j])⁻¹ * ψ x ^ 2) + ∑ q ∈ range M1, ∑ s ∈ range M1, Bo1 q s * ∑ a ∈ range 2, spinRdm₁ 11 ψ a (ph1 (posB 1) q) (ph1 (posB 1) s) + Co1
  simp only [sum_range_succ, sum_range_zero, zero_add, mul_add, sum_add_distrib] at t1
  --> t1 : 0 ≤ … + (∑ x ∈ range M1, ∑ x_1 ∈ range M1, Bo1 x x_1 * spinRdm₁ 11 ψ 0 (ph1 (posB 1) x) (ph1 (posB 1) x_1) + ∑ x ∈ range M1, ∑ x_1 ∈ range M1, Bo1 x x_1 * spinRdm₁ 11 ψ 1 (ph1 (posB 1) x) (ph1 (posB 1) x_1)) + Co1
  have e2 p (hp : p < M2) : chiB (poB 2+p) = ph2 (posB 2) p := by
    rw [ph2, if_pos hp, chiB, (r2.2 p hp).1]; ext x; refine sc fun t ht => ?_
    --> x : Space;  t : ℕ;  ht : t < cn2 p
    --> ⊢ rxB (poB 2 + p) t * (fun t => dicB (riB (poB 2 + p) t)) t x = co2 p t * gto (ea2 p) (posB 2) (fun k => pw2 p t ↑k) x
    obtain ⟨a,b,c,d,e⟩ := (r2.2 p hp).2 t ht
    --> a : rxB (poB 2 + p) t = co2 p t;  b : dopB (riB (poB 2 + p) t) = 4
    --> c : exB (dfB (riB (poB 2 + p) t)) = ea2 p;  d : ceB (dfB (riB (poB 2 + p) t)) = 2
    --> e : ∀ k < 3, dpB (riB (poB 2 + p) t) k = pw2 p t k
    simp [dic_B h, a,b,c,d, ttB, wwB, V4B h, gfB, fun k : Fin 3 => e k k.2]
  have t2 := atom2 k a2 (posB 2) hψ hP h1
  --> t2 : 0 ≤ (∑ i, ∑ j < i, ∫ (x : Config 21), (Dn (posB 2) rho2 ![x i, x j])⁻¹ * ψ x ^ 2) + ∑ q ∈ range M2, ∑ s ∈ range M2, Bo2 q s * ∑ a ∈ range 2, spinRdm₁ 11 ψ a (ph2 (posB 2) q) (ph2 (posB 2) s) + Co2
  simp only [sum_range_succ, sum_range_zero, zero_add, mul_add, sum_add_distrib] at t2
  --> t2 : 0 ≤ … + (∑ x ∈ range M2, ∑ x_1 ∈ range M2, Bo2 x x_1 * spinRdm₁ 11 ψ 0 (ph2 (posB 2) x) (ph2 (posB 2) x_1) + ∑ x ∈ range M2, ∑ x_1 ∈ range M2, Bo2 x x_1 * spinRdm₁ 11 ψ 1 (ph2 (posB 2) x) (ph2 (posB 2) x_1)) + Co2
  have m s : ∑ a ∈ range nkB, ∑ b ∈ range nkB, MxB a b * spinRdm₁ 11 ψ s (chiB a) (chiB b) ≤ (∑ i ∈ range nrB, CBB (poB 3+i) (poB 3+i)) - (∑ p ∈ range M0, ∑ q ∈ range M0, Bo0 p q * spinRdm₁ 11 ψ s (ph0 (posB 0) p) (ph0 (posB 0) q)) - (∑ p ∈ range M1, ∑ q ∈ range M1, Bo1 p q * spinRdm₁ 11 ψ s (ph1 (posB 1) p) (ph1 (posB 1) q)) - (∑ p ∈ range M2, ∑ q ∈ range M2, Bo2 p q * spinRdm₁ 11 ψ s (ph2 (posB 2) p) (ph2 (posB 2) q)) := by
    have e i j : MxB i j = emb (poB 3) nrB (fun i j => if i = j then 1 else 0) i j - emb (poB 0) M0 Bo0 i j - emb (poB 1) M1 Bo1 i j - emb (poB 2) M2 Bo2 i j := rfl
    simp only [e, sub_mul, sum_sub_distrib, sum_emb r3, sum_emb r0.1, sum_emb r1.1, sum_emb r2.1]
    --> ⊢ ∑ i ∈ range nrB, ∑ j ∈ range nrB, (if i = j then 1 else 0) * spinRdm₁ 11 ψ s (chiB (poB 3 + i)) (chiB (poB 3 + j)) - ∑ i ∈ range M0, ∑ j ∈ range M0, Bo0 i j * spinRdm₁ 11 ψ s (chiB (poB 0 + i)) (chiB (poB 0 + j)) - ∑ i ∈ range M1, ∑ j ∈ range M1, Bo1 i j * spinRdm₁ 11 ψ s (chiB (poB 1 + i)) (chiB (poB 1 + j)) - ∑ i ∈ range M2, ∑ j ∈ range M2, Bo2 i j * spinRdm₁ 11 ψ s (chiB (poB 2 + i)) (chiB (poB 2 + j)) ≤ …
    refine sub_le_sub (sub_le_sub (sub_le_sub (sum_le_sum fun i hi => ?_) ?_) ?_) ?_
    --> i : ℕ;  hi : i ∈ range nrB  ⊢ … ≤ CBB (poB 3 + i) (poB 3 + i)
    · simp only [ite_mul, one_mul, zero_mul, sum_ite_eq, hi, if_true]
      --> ⊢ spinRdm₁ 11 ψ s (chiB (poB 3 + i)) (chiB (poB 3 + i)) ≤ CBB (poB 3 + i) (poB 3 + i)
      rw [mem_range] at hi
      --> hi : i < nrB
      have j : poB 3+i < 2*nkB := by omega
      refine (spinRdm₁_le s hP hψ.rapid (cTB h j).rapid).trans_eq ?_
      --> ⊢ (∫ (y : Space), chiB (poB 3 + i) y ^ 2) * ∫ (x : Config 21), ψ x ^ 2 = CBB (poB 3 + i) (poB 3 + i)
      rw [h1, mul_one, ← CB_B h j j]; simp only [sq]; refine (sendB h j (cTB h j)).symm.trans ?_
      --> ⊢ QQB (roB (poB 3 + i)) (bareB (poB 3 + i)) (chiB (poB 3 + i)) = ip (chiB (poB 3 + i)) (bareB (poB 3 + i))
      simp [r4 i hi, QQB, ttB, wwB, V4B h, ip, mul_comm]
    --> ⊢ … ≤ ∑ i ∈ range M0, ∑ j ∈ range M0, Bo0 i j * spinRdm₁ 11 ψ s (chiB (poB 0 + i)) (chiB (poB 0 + j))
    · exact (sc fun p hp => sc fun q hq => by rw [e0 p hp, e0 q hq]).le
    --> ⊢ … ≤ ∑ i ∈ range M1, ∑ j ∈ range M1, Bo1 i j * spinRdm₁ 11 ψ s (chiB (poB 1 + i)) (chiB (poB 1 + j))
    · exact (sc fun p hp => sc fun q hq => by rw [e1 p hp, e1 q hq]).le
    --> ⊢ … ≤ ∑ i ∈ range M2, ∑ j ∈ range M2, Bo2 i j * spinRdm₁ 11 ψ s (chiB (poB 2 + i)) (chiB (poB 2 + j))
    · exact (sc fun p hp => sc fun q hq => by rw [e2 p hp, e2 q hq]).le
  have S := add_spins (L 0) (L 1)
  --> S : (↑(spinCount 21 11 0) * levB * ∫ (x : Config 21), ψ x ^ 2) - ∑ a ∈ range nkB, ∑ b ∈ range nkB, MxB a b * spinRdm₁ 11 ψ 0 (chiB a) (chiB b) + ((↑(spinCount 21 11 1) * levB * ∫ (x : Config 21), ψ x ^ 2) - ∑ a ∈ range nkB, ∑ b ∈ range nkB, MxB a b * spinRdm₁ 11 ψ 1 (chiB a) (chiB b)) ≤ ∑ i, ((∫ (x : Config 21), gradSqOf i ψ x) / 2 + ∫ (x : Config 21), vvB (x i) * ψ x ^ 2)
  let P (V : Config 21 → ℝ) (v : ℝ) := HI (fun x => V x*ψ x^2) v
  have I {V} (w : Weight V) : P V (∫ x, V x*ψ x^2) := ⟨(w.mul_rapid (hψ.rapid.pow 2)).integrable, rfl⟩
  have ad {V W v w} (a : P V v) (b : P W w) : P (fun x => V x+W x) (v+w) := by
    simp only [P, add_mul]; exact ⟨a.1.add b.1, by rw [integral_add a.1 b.1, a.2, b.2]⟩
  have su (t : Finset (Fin 21)) {V : Fin 21 → Config 21 → ℝ} {v : Fin 21 → ℝ} (a : ∀ i, P (V i) (v i)) : P (fun x => ∑ i ∈ t, V i x) (∑ i ∈ t, v i) := by
    simp only [P, sum_mul]; exact ⟨integrable_finsetSum _ fun i _ => (a i).1, (integral_finsetSum _ fun i _ => (a i).1).trans (sum_congr rfl fun i _ => (a i).2)⟩
  have W R ρ := su univ fun i => su (Iio i) fun j => I (Dnw k R ρ (fun x : Config 21 => ![x i,x j]) (by fun_prop))
  --> W : ∀ (R : Space) (ρ : ℝ), P (fun x => ∑ i, ∑ i_1 < i, (Dn R ρ ![x i, x i_1])⁻¹) (∑ i, ∑ i_1 < i, ∫ (x : Config 21), (Dn R ρ ![x i, x i_1])⁻¹ * ψ x ^ 2)
  have vw := vwB k
  --> vw : Weight vvB
  have T := ad (ad (I (.const (repB-selfB/2-21*kkB 0 0/2))) (su univ fun i => I (V := fun x => vvB (x i)) (by fun_prop))) (ad (ad (W (posB 0) rho0) (W (posB 1) rho1)) (W (posB 2) rho2))
  have U := integral_mono_ae T.1 (I (Weight.molecule 11 geometryB)).1 (by
    --> ⊢ (fun x => (fun x => repB - selfB / 2 - 21 * kkB 0 0 / 2 + ∑ i, vvB (x i) + (∑ i, ∑ i_1 < i, (Dn (posB 0) rho0 ![x i, x i_1])⁻¹ + ∑ i, ∑ i_1 < i, (Dn (posB 1) rho1 ![x i, x i_1])⁻¹ + ∑ i, ∑ i_1 < i, (Dn (posB 2) rho2 ![x i, x i_1])⁻¹)) x * ψ x ^ 2) ≤ᵐ[volume] fun x => (molecule 21 11 geometryB).potential x * ψ x ^ 2
    filter_upwards [ae_distinct] with x hx
    --> x : Config 21;  hx : ∀ (i j : Fin 21), i ≠ j → x i ≠ x j  ⊢ (… + …) * ψ x ^ 2 ≤ …
    refine mul_le_mul_of_nonneg_right ?_ (sq_nonneg _)
    --> ⊢ repB - selfB / 2 - 21 * kkB 0 0 / 2 + ∑ i, vvB (x i) + (∑ i, ∑ i_1 < i, (Dn (posB 0) rho0 ![x i, x i_1])⁻¹ + ∑ i, ∑ i_1 < i, (Dn (posB 1) rho1 ![x i, x i_1])⁻¹ + ∑ i, ∑ i_1 < i, (Dn (posB 2) rho2 ![x i, x i_1])⁻¹) ≤ (molecule 21 11 geometryB).potential x
    have a := onsB k x
    --> a : ∑ i, (∑ a ∈ range 4, ∑ t ∈ range 6, sqB a t * kkB |swB t| (‖x i - posB a‖ ^ 2) - kkB 0 0 / 2) - selfB / 2 ≤ ∑ i, ∑ j < i, KK ‖x i - x j‖
    have b := sum_le_sum (s := univ) fun i _ => sum_le_sum (s := Iio i) fun j hj => split k (d1.trans_eq (distB _ _).symm) (d2.trans_eq (distB _ _).symm) (d3.trans_eq (distB _ _).symm) (hx i j (mem_Iio.1 hj).ne')
    --> b : ∑ i, ∑ i_1 < i, (KK ‖x i - x i_1‖ + ((Dn (posB 0) rho0 ![x i, x i_1])⁻¹ + (Dn (posB 1) rho1 ![x i, x i_1])⁻¹ + (Dn (posB 2) rho2 ![x i, x i_1])⁻¹)) ≤ ∑ i, ∑ i_1 < i, 1 / ‖x i - x i_1‖
    simp only [vvB, sum_add_distrib, ← attB, molecule, coulomb, nrepB, sum_sub_distrib, sum_neg_distrib, sum_const, card_univ, Fintype.card_fin, nsmul_eq_mul, Nat.cast_ofNat] at a b ⊢
    --> a : ∑ x_1, ∑ a ∈ range 4, ∑ t ∈ range 6, sqB a t * kkB |swB t| (‖x x_1 - posB a‖ ^ 2) - 21 * (kkB 0 0 / 2) - selfB / 2 ≤ ∑ i, ∑ j < i, KK ‖x i - x j‖
    --> b : ∑ x_1, ∑ x_2 < x_1, KK ‖x x_1 - x x_2‖ + (∑ x_1, ∑ x_2 < x_1, (Dn (posB 0) rho0 ![x x_1, x x_2])⁻¹ + ∑ x_1, ∑ x_2 < x_1, (Dn (posB 1) rho1 ![x x_1, x x_2])⁻¹ + ∑ x_1, ∑ x_2 < x_1, (Dn (posB 2) rho2 ![x x_1, x x_2])⁻¹) ≤ ∑ i, ∑ i_1 < i, 1 / ‖x i - x i_1‖
    --> ⊢ repB - selfB / 2 - 21 * kkB 0 0 / 2 + (-∑ x_1, (List.map (fun n => n.1 / ‖x x_1 - n.2‖) geometryB).sum + ∑ x_1, ∑ x_2 ∈ range 4, ∑ t ∈ range 6, sqB x_2 t * kkB |swB t| (‖x x_1 - posB x_2‖ ^ 2)) + … ≤ ∑ x_1, ∑ j < x_1, 1 / ‖x x_1 - x j‖ - ∑ x_1, (List.map (fun n => n.1 / ‖x x_1 - n.2‖) geometryB).sum + repB
    linarith only [a,b])
  --> U : ∫ (x : Config 21), (fun x => repB - selfB / 2 - 21 * kkB 0 0 / 2 + ∑ i, vvB (x i) + (∑ i, ∑ i_1 < i, (Dn (posB 0) rho0 ![x i, x i_1])⁻¹ + ∑ i, ∑ i_1 < i, (Dn (posB 1) rho1 ![x i, x i_1])⁻¹ + ∑ i, ∑ i_1 < i, (Dn (posB 2) rho2 ![x i, x i_1])⁻¹)) x * ψ x ^ 2 ≤ ∫ (x : Config 21), (molecule 21 11 geometryB).potential x * ψ x ^ 2
  rw [T.2, integral_const_mul, h1] at U
  --> U : ((repB - selfB / 2 - 21 * kkB 0 0 / 2) * 1 + ∑ i, ∫ (x : Config 21), vvB (x i) * ψ x ^ 2) + (((∑ i, ∑ i_1 < i, ∫ (x : Config 21), (Dn (posB 0) rho0 ![x i, x i_1])⁻¹ * ψ x ^ 2) + ∑ i, ∑ i_1 < i, ∫ (x : Config 21), (Dn (posB 1) rho1 ![x i, x i_1])⁻¹ * ψ x ^ 2) + ∑ i, ∑ i_1 < i, ∫ (x : Config 21), (Dn (posB 2) rho2 ![x i, x i_1])⁻¹ * ψ x ^ 2) ≤ …
  rw [energy_eq (Weight.molecule _ _) hψ.trial]
  --> ⊢ lbB ≤ ∑ i, (∫ (x : Config 21), gradSqOf i ψ x) / (2 * (molecule 21 11 geometryB).mass i) + ∫ (x : Fin 21 → Space), (molecule 21 11 geometryB).potential x * ψ x ^ 2
  have ms i : (molecule 21 11 geometryB).mass i = 1 := rfl
  simp only [ms, mul_one]
  --> ⊢ lbB ≤ ∑ x, (∫ (x_1 : Config 21), gradSqOf x ψ x_1) / 2 + …
  rw [sum_add_distrib, h1, show spinCount 21 11 0 = 11 from rfl, show spinCount 21 11 1 = 10 from rfl] at S
  --> S : ↑11 * levB * 1 - … + (↑10 * levB * 1 - …) ≤ ∑ x, (∫ (x_1 : Config 21), gradSqOf x ψ x_1) / 2 + ∑ x, ∫ (x_1 : Config 21), vvB (x_1 x) * ψ x_1 ^ 2
  push_cast at S
  --> S : 11 * levB * 1 - … + (10 * levB * 1 - …) ≤ …
  linarith only [S, U, m 0, m 1, t0, t1, t2, fin]
end My
end
end

-- Module Wick
section
noncomputable section
namespace My
open QM Finset QM.CI
def dl (p q : ℕ) : ℝ := if p = q then 1 else 0
lemma dlc (p q) : dl p q = dl q p := by simp [dl, eq_comm]
def DD (p q r s : ℕ) := dl p r * dl q s - dl p s * dl q r
def oc (p q : ℕ) := if p < 21 then dl p q else 0
def qA (p : ℕ) := if p < 21 then cre p else ann p
def qC (p : ℕ) := if p < 21 then ann p else cre p
def Ph := CI.basis (range 21)
lemma qAC (p q v) : qA p (qC q v) = dl p q • v - qC q (qA p v) := by
  unfold qA qC dl
  --> ⊢ (if p < 21 then cre p else ann p) ((if q < 21 then ann q else cre q) v) = (if p = q then 1 else 0) • v - (if q < 21 then ann q else cre q) ((if p < 21 then cre p else ann p) v)
  by_cases a : p < 21 <;> by_cases b : q < 21 <;> simp only [a, b, if_true, if_false]
  --> a : p < 21;  b : q < 21  ⊢ (cre p) ((ann q) v) = (if p = q then 1 else 0) • v - (ann q) ((cre p) v)
  · rw [ann_cre]; /-> ⊢ (cre p) ((ann q) v) = (if p = q then 1 else 0) • v - ((if q = p then v else 0) - (cre p) ((ann q) v)) -/ simp [eq_comm]
  --> a : p < 21;  b : ¬q < 21  ⊢ (cre p) ((cre q) v) = (if p = q then 1 else 0) • v - (cre q) ((cre p) v)
  · rw [if_neg (by omega), cre_cre]; /-> ⊢ -(cre q) ((cre p) v) = 0 • v - (cre q) ((cre p) v) -/ simp
  --> a : ¬p < 21;  b : q < 21  ⊢ (ann p) ((ann q) v) = (if p = q then 1 else 0) • v - (ann q) ((ann p) v)
  · rw [if_neg (by omega), ann_ann]; /-> ⊢ -(ann q) ((ann p) v) = 0 • v - (ann q) ((ann p) v) -/ simp
  --> a : ¬p < 21;  b : ¬q < 21  ⊢ (ann p) ((cre q) v) = (if p = q then 1 else 0) • v - (cre q) ((ann p) v)
  · rw [ann_cre]; /-> ⊢ (if p = q then v else 0) - (cre q) ((ann p) v) = (if p = q then 1 else 0) • v - (cre q) ((ann p) v) -/ simp
lemma qA0 (p) : qA p Ph = 0 := by
  unfold qA Ph; split_ifs with h
  --> h : p < 21  ⊢ (cre p) (basis (range 21)) = 0
  · rw [cre_basis, if_pos (mem_range.2 h)]
  --> h : ¬p < 21  ⊢ (ann p) (basis (range 21)) = 0
  · rw [ann_basis, if_neg (by simpa using h)]
lemma qadj {M p} (h : p < M) (u v) : CI.dot M (qC p u) v = CI.dot M u (qA p v) := by
  unfold qA qC; split_ifs
  --> h✝ : p < 21  ⊢ ((dot M) ((ann p) u)) v = ((dot M) u) ((cre p) v)
  · rw [CI.dot_comm, ← dot_cre h, CI.dot_comm]
  --> h✝ : ¬p < 21  ⊢ ((dot M) ((cre p) u)) v = ((dot M) u) ((ann p) v)
  · exact dot_cre h _ _
def dbl (i j a b : ℕ) := qC a (qC i (qC b (qC j Ph)))
def AS (a b c d : ℕ) (F : ℕ → ℕ → ℝ) := dl b d * F a c - dl b c * F a d - dl a d * F b c + dl a c * F b d
def TT (i j a b k l c d : ℕ) (F : ℕ → ℕ → ℝ) := DD i j k l * AS a b c d F - DD a b c d * AS k l i j F
def T2 (i j a b k l c d : ℕ) (G : ℕ → ℕ → ℕ → ℕ → ℝ) := DD i j k l * G a b c d + DD a b c d * G k l i j - AS a b c d fun x y => AS k l i j fun z w => G x z y w
def Ok (M i j a b : ℕ) := i < 21 ∧ j < 21 ∧ 21 ≤ a ∧ 21 ≤ b ∧ a < M ∧ b < M ∧ a % 2 = i % 2 ∧ b % 2 = j % 2
set_option maxHeartbeats 4000000 in
lemma wick {M i j a b k l c d} (h : Ok M i j a b) (h' : Ok M k l c d) :
    CI.dot M (dbl i j a b) (dbl k l c d) = DD i j k l * DD a b c d ∧
    (∀ p < M, ∀ q < M, CI.dot M (ann p (dbl i j a b)) (ann q (dbl k l c d)) = DD i j k l * DD a b c d * oc p q + TT i j a b k l c d fun x y => dl p x * dl q y) ∧
    ∀ p < M, ∀ q < M, ∀ r < M, ∀ s < M, CI.dot M (ann r (ann p (dbl i j a b))) (ann s (ann q (dbl k l c d))) =
      DD i j k l * DD a b c d * (oc p q * oc r s - oc p s * oc r q) +
      TT i j a b k l c d (fun x y => oc p q * (dl r x * dl s y) + oc r s * (dl p x * dl q y) - oc p s * (dl r x * dl q y) - oc r q * (dl p x * dl s y)) +
      T2 i j a b k l c d fun x z y w => DD p r x z * DD q s y w := by
  obtain ⟨hi,hj,ha,hb,am,bm,-⟩ := h
  --> hi : i < 21;  hj : j < 21;  ha : 21 ≤ a;  hb : 21 ≤ b;  am : a < M;  bm : b < M
  obtain ⟨hk,hl,hc,hd,cm,dm,-⟩ := h'
  --> hk : k < 21;  hl : l < 21;  hc : 21 ≤ c;  hd : 21 ≤ d;  cm : c < M;  dm : d < M
  have im : i < M := by omega
  have jm : j < M := by omega
  have km : k < M := by omega
  have lm : l < M := by omega
  have n : CI.dot M Ph Ph = 1 := by rw [Ph, dot_basis (range_mono (by omega))]; /-> ⊢ basis (range 21) (range 21) = 1 -/ simp [CI.basis]
  have z p v (h : p < M) : CI.dot M Ph (qC p v) = 0 := by rw [CI.dot_comm, qadj h, qA0, map_zero]
  have z1 p q (h : p < 21) (h' : 21 ≤ q) : dl p q = 0 := if_neg (by omega)
  have z2 p q (h : p < 21) (h' : 21 ≤ q) : dl q p = 0 := if_neg (by omega)
  have cs p : (p < 21 ∧ ann p = qC p ∧ ∀ q, oc p q = dl p q) ∨ (21 ≤ p ∧ ann p = qA p ∧ ∀ q, oc p q = 0) := by
    by_cases h : p < 21
    --> h : p < 21
    · left; /-> ⊢ p < 21 ∧ ann p = qC p ∧ ∀ (q : ℕ), oc p q = dl p q -/ simp only [qC, oc, h, if_true, implies_true, and_self]
    --> h : ¬p < 21
    · right; simp only [qA, oc, h, if_false, implies_true, and_true]; /-> ⊢ 21 ≤ p -/ omega
  refine ⟨?_, fun p pm q qm => ?_, fun p pm q qm r rm s sm => ?_⟩
  on_goal 3 => rcases cs p with ⟨_,_,_⟩|⟨_,_,_⟩ <;> rcases cs q with ⟨_,_,_⟩|⟨_,_,_⟩ <;> rcases cs r with ⟨_,_,_⟩|⟨_,_,_⟩ <;> rcases cs s with ⟨_,_,_⟩|⟨_,_,_⟩
  on_goal 2 => rcases cs p with ⟨_,_,_⟩|⟨_,_,_⟩ <;> rcases cs q with ⟨_,_,_⟩|⟨_,_,_⟩
  --> ⊢ ((dot M) (dbl i j a b)) (dbl k l c d) = DD i j k l * DD a b c d
  all_goals
    clear cs
    simp (maxSteps := 2000000) only [*, dbl, qAC, qA0, qadj, map_sub, map_smul, map_zero, map_neg, zero_smul, smul_zero, sub_zero, zero_sub, neg_zero, LinearMap.sub_apply, LinearMap.smul_apply, LinearMap.neg_apply, LinearMap.zero_apply, smul_eq_mul, TT, T2, AS, DD, mul_zero, zero_mul, add_zero, zero_add]
    try simp only [dlc]
    try ring
def gA (g : ℕ → ℕ → ℕ → ℕ → ℝ) (x z y w : ℕ) := g x y z w - g x w z y - g z y x w + g z w x y
def el (E : ℝ) (F : ℕ → ℕ → ℝ) (G : ℕ → ℕ → ℕ → ℕ → ℝ) (i j a b k l c d : ℕ) := DD i j k l * DD a b c d * E + TT i j a b k l c d F + T2 i j a b k l c d G / 2
def EL (e : ℝ) (h : ℕ → ℕ → ℝ) (g : ℕ → ℕ → ℕ → ℕ → ℝ) := el (e + (∑ p ∈ range 21, h p p) + (∑ p ∈ range 21, ∑ r ∈ range 21, (g p p r r - g p r r p)) / 2) (fun x y => h x y + (∑ p ∈ range 21, gA g x p y p) / 2) (gA g)
lemma elem {M i j a b k l c d} (o : Ok M i j a b) (o' : Ok M k l c d) (e : ℝ) (h : ℕ → ℕ → ℝ) (g : ℕ → ℕ → ℕ → ℕ → ℝ) :
    e * CI.dot M (dbl i j a b) (dbl k l c d) + (∑ p ∈ range M, ∑ q ∈ range M, h p q * CI.dot M (ann p (dbl i j a b)) (ann q (dbl k l c d))) +
    S4 M (fun p q r s => g p q r s * CI.dot M (ann r (ann p (dbl i j a b))) (ann s (ann q (dbl k l c d)))) / 2 = EL e h g i j a b k l c d := by
  obtain ⟨w0,w1,w2⟩ := wick o o'
  --> w0 : ((dot M) (dbl i j a b)) (dbl k l c d) = DD i j k l * DD a b c d
  --> w1 : ∀ p < M, ∀ q < M, ((dot M) ((ann p) (dbl i j a b))) ((ann q) (dbl k l c d)) = DD i j k l * DD a b c d * oc p q + TT i j a b k l c d fun x y => dl p x * dl q y
  --> w2 : ∀ p < M, ∀ q < M, ∀ r < M, ∀ s < M, ((dot M) ((ann r) ((ann p) (dbl i j a b)))) ((ann s) ((ann q) (dbl k l c d))) = (DD i j k l * DD a b c d * (oc p q * oc r s - oc p s * oc r q) + TT i j a b k l c d fun x y => oc p q * (dl r x * dl s y) + oc r s * (dl p x * dl q y) - oc p s * (dl r x * dl q y) - oc r q * (dl p x * dl s y)) + T2 i j a b k l c d fun x z y w => DD p r x z * DD q s y w
  rw [w0, sc fun p hp => sc fun q hq => congrArg (h p q * ·) (w1 p hp q hq), S4congr fun p hp q hq r hr s hs => congrArg (g p q r s * ·) (w2 p hp q hq r hr s hs)]
  clear w0 w1 w2
  obtain ⟨am,bm,cm,dm,im,jm,km,lm,hM⟩ : a<M ∧ b<M ∧ c<M ∧ d<M ∧ i<M ∧ j<M ∧ k<M ∧ l<M ∧ 21 ≤ M := by unfold Ok at *; /-> o : i < 21 ∧ j < 21 ∧ 21 ≤ a ∧ 21 ≤ b ∧ a < M ∧ b < M ∧ a % 2 = i % 2 ∧ b % 2 = j % 2;  o' : k < 21 ∧ l < 21 ∧ 21 ≤ c ∧ 21 ≤ d ∧ c < M ∧ d < M ∧ c % 2 = k % 2 ∧ d % 2 = l % 2 -/ omega
  have oe p q : oc p q = ∑ t ∈ range 21, dl p t * dl q t := by
    simp only [oc, dl, ite_mul, one_mul, zero_mul, sum_ite_eq, mem_range]; /-> ⊢ (if p < 21 then if p = q then 1 else 0 else 0) = if p < 21 then if q = p then 1 else 0 else 0 -/ simp only [eq_comm]
  obtain ⟨A,hA⟩ : ∃ A : (ℕ → ℕ → ℝ) →ₗ[ℝ] ℝ, ∀ F, ∑ p ∈ range M, ∑ q ∈ range M, h p q * F p q = A F :=
    ⟨⟨⟨fun F => ∑ p ∈ range M, ∑ q ∈ range M, h p q * F p q, by simp [mul_add, sum_add_distrib]⟩, by simp [mul_sum, mul_left_comm]⟩, fun _ => rfl⟩
  obtain ⟨B,hB⟩ : ∃ B : (ℕ → ℕ → ℕ → ℕ → ℝ) →ₗ[ℝ] ℝ, ∀ F : ℕ → ℕ → ℕ → ℕ → ℝ, S4 M (fun p q r s => g p q r s * F p q r s) = B F :=
    ⟨⟨⟨fun F => S4 M (fun p q r s => g p q r s * F p q r s), by simp [mul_add, S4add]⟩, by simp [S4, mul_sum, mul_left_comm]⟩, fun _ => rfl⟩
  let u x y : ℕ → ℕ → ℝ := fun p q => dl p x * dl q y
  let v x y z w : ℕ → ℕ → ℕ → ℕ → ℝ := fun p q r s => dl p x * dl q y * (dl r z * dl s w)
  have hu x y (hx : x < M) (hy : y < M) : A (u x y) = h x y := by simp [← hA, u, dl, hx, hy]
  have hv x y z w (hx : x < M) (hy : y < M) (hz : z < M) (hw : w < M) : B (v x y z w) = g x y z w := by simp [← hB, S4, v, dl, hx, hy, hz, hw]
  let V x z y w : ℕ → ℕ → ℕ → ℕ → ℝ := fun p q r s => DD p r x z * DD q s y w
  have hV x z y w (hx : x < M) (hy : y < M) (hz : z < M) (hw : w < M) : B (V x z y w) = gA g x z y w := by
    rw [show V x z y w = v x y z w - v x w z y - v z y x w + v z w x y by ext; simp [V,v,DD]; /-> ⊢ (dl x✝³ x * dl x✝¹ z - dl x✝³ z * dl x✝¹ x) * (dl x✝² y * dl x✝ w - dl x✝² w * dl x✝ y) = dl x✝³ x * dl x✝² y * (dl x✝¹ z * dl x✝ w) - dl x✝³ x * dl x✝² w * (dl x✝¹ z * dl x✝ y) - dl x✝³ z * dl x✝² y * (dl x✝¹ x * dl x✝ w) + dl x✝³ z * dl x✝² w * (dl x✝¹ x * dl x✝ y) -/ ring]
    --> ⊢ B (v x y z w - v x w z y - v z y x w + v z w x y) = gA g x z y w
    simp only [map_add, map_sub, hv, hx, hy, hz, hw, gA]
  let F x y : ℕ → ℕ → ℕ → ℕ → ℝ := fun p q r s => oc p q * (dl r x * dl s y) + oc r s * (dl p x * dl q y) - oc p s * (dl r x * dl q y) - oc r q * (dl p x * dl s y)
  have hF x y (hx : x < M) (hy : y < M) : B (F x y) = ∑ p ∈ range 21, gA g x p y p := by
    rw [show F x y = ∑ t ∈ range 21, V x t y t by
      ext; simp only [F, V, oe, Finset.sum_apply, sum_mul, ← sum_add_distrib, ← sum_sub_distrib, DD]; exact sc fun _ _ => by ring, map_sum]
    --> ⊢ ∑ x_1 ∈ range 21, B (V x x_1 y x_1) = ∑ p ∈ range 21, gA g x p y p
    exact sc fun t ht => hV _ _ _ _ hx hy (by omega) (by omega)
  let E : ℕ → ℕ → ℕ → ℕ → ℝ := fun p q r s => oc p q * oc r s - oc p s * oc r q
  have hE : B E = ∑ p ∈ range 21, ∑ r ∈ range 21, (g p p r r - g p r r p) := by
    rw [show E = ∑ p ∈ range 21, ∑ r ∈ range 21, (v p p r r - v p r r p) by
      ext; simp only [E, v, oe, Finset.sum_apply, Pi.sub_apply, sum_mul_sum, ← sum_sub_distrib]; /-> ⊢ ∑ x ∈ range 21, ∑ x_1 ∈ range 21, (dl x✝³ x * dl x✝² x * (dl x✝¹ x_1 * dl x✝ x_1) - dl x✝³ x * dl x✝ x * (dl x✝¹ x_1 * dl x✝² x_1)) = ∑ x ∈ range 21, ∑ x_1 ∈ range 21, (dl x✝³ x * dl x✝² x * (dl x✝¹ x_1 * dl x✝ x_1) - dl x✝³ x * dl x✝² x_1 * (dl x✝¹ x_1 * dl x✝ x)) -/ exact sc fun _ _ => sc fun _ _ => by ring]
    --> ⊢ B (∑ p ∈ range 21, ∑ r ∈ range 21, (v p p r r - v p r r p)) = …
    simp only [map_sum, map_sub]; /-> ⊢ ∑ x ∈ range 21, ∑ x_1 ∈ range 21, (B (v x x x_1 x_1) - B (v x x_1 x_1 x)) = … -/ exact sc fun _ _ => sc fun _ _ => by rw [hv, hv] <;> omega
  have ho : A oc = ∑ p ∈ range 21, h p p := by
    rw [show oc = ∑ p ∈ range 21, u p p by ext; simp only [oe, u, Finset.sum_apply], map_sum]; /-> ⊢ ∑ x ∈ range 21, A (u x x) = ∑ p ∈ range 21, h p p -/ exact sc fun _ _ => by rw [hu] <;> omega
  rw [hA, hB]
  let S {Y : Type} [AddCommGroup Y] [Module ℝ Y] (a b c d : ℕ) (F : ℕ → ℕ → Y) := dl b d • F a c - dl b c • F a d - dl a d • F b c + dl a c • F b d
  change _ + A ((DD i j k l * DD a b c d) • oc + (DD i j k l • S a b c d u - DD a b c d • S k l i j u)) + B ((DD i j k l * DD a b c d) • E + (DD i j k l • S a b c d F - DD a b c d • S k l i j F) + (DD i j k l • V a b c d + DD a b c d • V k l i j - S a b c d fun x y => S k l i j fun z w => V x z y w)) / 2 = _
  --> ⊢ e * (DD i j k l * DD a b c d) + A ((DD i j k l * DD a b c d) • oc + (DD i j k l • S a b c d u - DD a b c d • S k l i j u)) + B ((DD i j k l * DD a b c d) • E + (DD i j k l • S a b c d F - DD a b c d • S k l i j F) + (DD i j k l • V a b c d + DD a b c d • V k l i j - S a b c d fun x y => S k l i j fun z w => V x z y w)) / 2 = EL e h g i j a b k l c d
  simp only [S, map_add, map_sub, map_smul, smul_eq_mul, ho, hE, hF, hV, hu, am, bm, cm, dm, im, jm, km, lm, EL, el, TT, T2, AS]
  ring
def EE (M : ℕ) (e : ℝ) (h : ℕ → ℕ → ℝ) (g : ℕ → ℕ → ℕ → ℕ → ℝ) (u v : CI.Vec) := e * CI.dot M u v + (∑ p ∈ range M, ∑ q ∈ range M, h p q * CI.dot M (ann p u) (ann q v)) + S4 M (fun p q r s => g p q r s * CI.dot M (ann r (ann p u)) (ann s (ann q v))) / 2
def E0 (e : ℝ) (h : ℕ → ℕ → ℝ) (g : ℕ → ℕ → ℕ → ℕ → ℝ) := e + (∑ p ∈ range 21, h p p) + (∑ p ∈ range 21, ∑ r ∈ range 21, (g p p r r - g p r r p)) / 2
set_option maxHeartbeats 4000000 in
lemma wick0 {M i j a b k l c d} (h : Ok M i j a b) (h' : Ok M k l c d) :
    (CI.dot M Ph Ph = 1 ∧ CI.dot M Ph (dbl k l c d) = 0) ∧
    (∀ p < M, ∀ q < M, CI.dot M (ann p Ph) (ann q Ph) = oc p q ∧ CI.dot M (ann p Ph) (ann q (dbl k l c d)) = 0) ∧
    ∀ p < M, ∀ q < M, ∀ r < M, ∀ s < M, CI.dot M (ann r (ann p Ph)) (ann s (ann q Ph)) = oc p q * oc r s - oc p s * oc r q ∧ CI.dot M (ann r (ann p Ph)) (ann s (ann q (dbl k l c d))) = DD p r k l * DD q s c d := by
  obtain ⟨hi,hj,ha,hb,am,bm,-⟩ := h
  --> hi : i < 21;  hj : j < 21;  ha : 21 ≤ a;  hb : 21 ≤ b;  am : a < M;  bm : b < M
  obtain ⟨hk,hl,hc,hd,cm,dm,-⟩ := h'
  --> hk : k < 21;  hl : l < 21;  hc : 21 ≤ c;  hd : 21 ≤ d;  cm : c < M;  dm : d < M
  have im : i < M := by omega
  have jm : j < M := by omega
  have km : k < M := by omega
  have lm : l < M := by omega
  have n : CI.dot M Ph Ph = 1 := by rw [Ph, dot_basis (range_mono (by omega))]; simp [CI.basis]
  have z p v (h : p < M) : CI.dot M Ph (qC p v) = 0 := by rw [CI.dot_comm, qadj h, qA0, map_zero]
  have z1 p q (h : p < 21) (h' : 21 ≤ q) : dl p q = 0 := if_neg (by omega)
  have z2 p q (h : p < 21) (h' : 21 ≤ q) : dl q p = 0 := if_neg (by omega)
  have cs p : (p < 21 ∧ ann p = qC p ∧ ∀ q, oc p q = dl p q) ∨ (21 ≤ p ∧ ann p = qA p ∧ ∀ q, oc p q = 0) := by
    by_cases h : p < 21
    --> h : p < 21
    · left; simp only [qC, oc, h, if_true, implies_true, and_self]
    --> h : ¬p < 21
    · right; simp only [qA, oc, h, if_false, implies_true, and_true]; omega
  refine ⟨?_, fun p pm q qm => ?_, fun p pm q qm r rm s sm => ?_⟩
  on_goal 3 => rcases cs p with ⟨_,_,_⟩|⟨_,_,_⟩ <;> rcases cs q with ⟨_,_,_⟩|⟨_,_,_⟩ <;> rcases cs r with ⟨_,_,_⟩|⟨_,_,_⟩ <;> rcases cs s with ⟨_,_,_⟩|⟨_,_,_⟩
  on_goal 2 => rcases cs p with ⟨_,_,_⟩|⟨_,_,_⟩ <;> rcases cs q with ⟨_,_,_⟩|⟨_,_,_⟩
  --> ⊢ ((dot M) Ph) Ph = 1 ∧ ((dot M) Ph) (dbl k l c d) = 0
  all_goals
    clear cs
    simp (maxSteps := 2000000) only [*, dbl, qAC, qA0, qadj, map_sub, map_smul, map_zero, map_neg, zero_smul, smul_zero, sub_zero, zero_sub, neg_zero, LinearMap.sub_apply, LinearMap.smul_apply, LinearMap.neg_apply, LinearMap.zero_apply, smul_eq_mul, TT, T2, AS, DD, mul_zero, zero_mul, add_zero, zero_add]
    try simp only [dlc]
    all_goals try (first | ring1 | (constructor <;> first | trivial | ring1))
lemma elem0 {M i j a b} (o : Ok M i j a b) (e h g) : EE M e h g Ph Ph = E0 e h g ∧ EE M e h g Ph (dbl i j a b) = gA g i j a b / 2 ∧ EE M e h g (dbl i j a b) Ph = gA g a b i j / 2 := by
  obtain ⟨w0,w1,w2⟩ := wick0 o o
  --> w0 : ((dot M) Ph) Ph = 1 ∧ ((dot M) Ph) (dbl i j a b) = 0
  --> w1 : ∀ p < M, ∀ q < M, ((dot M) ((ann p) Ph)) ((ann q) Ph) = oc p q ∧ ((dot M) ((ann p) Ph)) ((ann q) (dbl i j a b)) = 0
  --> w2 : ∀ p < M, ∀ q < M, ∀ r < M, ∀ s < M, ((dot M) ((ann r) ((ann p) Ph))) ((ann s) ((ann q) Ph)) = oc p q * oc r s - oc p s * oc r q ∧ ((dot M) ((ann r) ((ann p) Ph))) ((ann s) ((ann q) (dbl i j a b))) = DD p r i j * DD q s a b
  obtain ⟨am,bm,im,jm,hM⟩ : a<M ∧ b<M ∧ i<M ∧ j<M ∧ 21 ≤ M := by unfold Ok at *; /-> o : i < 21 ∧ j < 21 ∧ 21 ≤ a ∧ 21 ≤ b ∧ a < M ∧ b < M ∧ a % 2 = i % 2 ∧ b % 2 = j % 2 -/ omega
  have hV x z y w (hx : x < M) (hy : y < M) (hz : z < M) (hw : w < M) : S4 M (fun p q r s => g p q r s * (DD p r x z * DD q s y w)) = gA g x z y w := by
    simp only [DD, mul_sub, sub_mul, S4sub]; simp [S4, dl, gA, hx, hy, hz, hw]; /-> ⊢ g x y z w - g z y x w - (g x w z y - g z w x y) = g x y z w - g x w z y - g z y x w + g z w x y -/ ring
  have t (F : ℕ → ℝ) : ∑ p ∈ range 21, F p = ∑ p ∈ range M, if p < 21 then F p else 0 := by
    rw [← sum_filter]; congr 1; ext; simp; /-> ⊢ a✝ < 21 → a✝ < M -/ omega
  unfold EE
  refine ⟨?_,?_,?_⟩
  --> ⊢ e * ((dot M) Ph) Ph + ∑ p ∈ range M, ∑ q ∈ range M, h p q * ((dot M) ((ann p) Ph)) ((ann q) Ph) + (S4 M fun p q r s => g p q r s * ((dot M) ((ann r) ((ann p) Ph))) ((ann s) ((ann q) Ph))) / 2 = E0 e h g
  · rw [w0.1, sc fun p hp => sc fun q hq => congrArg (h p q * ·) (w1 p hp q hq).1, S4congr fun p hp q hq r hr s hs => congrArg (g p q r s * ·) (w2 p hp q hq r hr s hs).1, mul_one, E0]
    --> ⊢ e + ∑ i ∈ range M, ∑ i_1 ∈ range M, h i i_1 * oc i i_1 + (S4 M fun p q r s => g p q r s * (oc p q * oc r s - oc p s * oc r q)) / 2 = e + ∑ p ∈ range 21, h p p + (∑ p ∈ range 21, ∑ r ∈ range 21, (g p p r r - g p r r p)) / 2
    simp only [t]
    --> ⊢ … = (e + ∑ p ∈ range M, if p < 21 then h p p else 0) + (∑ p ∈ range M, if p < 21 then ∑ p_1 ∈ range M, if p_1 < 21 then g p p p_1 p_1 - g p p_1 p_1 p else 0 else 0) / 2
    refine congrArg₂ _ (congrArg _ (sc fun p hp => by simp [oc, dl, hp])) (congrArg (·/2) (sc fun p hp => ?_))
    --> p : ℕ;  hp : p < M  ⊢ ∑ q ∈ range M, ∑ r ∈ range M, ∑ s ∈ range M, (fun p q r s => …) p q r s = …
    rw [sum_comm]; split_ifs with k
    --> k : p < 21  ⊢ ∑ y ∈ range M, ∑ x ∈ range M, ∑ s ∈ range M, … p x y s = …
    · exact sc fun r hr => by by_cases z : r < 21 <;> simp [mul_sub, oc, dl, hp, hr, k, z]
    --> k : ¬p < 21  ⊢ ∑ y ∈ range M, ∑ x ∈ range M, ∑ s ∈ range M, … p x y s = 0
    · simp [oc, k]
  --> ⊢ e * ((dot M) Ph) (dbl i j a b) + ∑ p ∈ range M, ∑ q ∈ range M, h p q * ((dot M) ((ann p) Ph)) ((ann q) (dbl i j a b)) + (S4 M fun p q r s => g p q r s * ((dot M) ((ann r) ((ann p) Ph))) ((ann s) ((ann q) (dbl i j a b)))) / 2 = gA g i j a b / 2
  · rw [w0.2, sc fun p hp => sc fun q hq => congrArg (h p q * ·) (w1 p hp q hq).2, S4congr fun p hp q hq r hr s hs => congrArg (g p q r s * ·) (w2 p hp q hq r hr s hs).2, hV] <;> first | assumption | simp
  --> ⊢ e * ((dot M) (dbl i j a b)) Ph + ∑ p ∈ range M, ∑ q ∈ range M, h p q * ((dot M) ((ann p) (dbl i j a b))) ((ann q) Ph) + (S4 M fun p q r s => g p q r s * ((dot M) ((ann r) ((ann p) (dbl i j a b)))) ((ann s) ((ann q) Ph))) / 2 = gA g a b i j / 2
  · rw [CI.dot_comm, w0.2, sc fun p hp => sc fun q hq => congrArg (h p q * ·) ((CI.dot_comm _ _).trans (w1 q hq p hp).2), S4congr fun p hp q hq r hr s hs => congrArg (g p q r s * ·) ((CI.dot_comm _ _).trans ((w2 q hq p hp s hs r hr).2.trans (mul_comm _ _))), hV] <;> first | assumption | simp
def Tot (D : ℕ) (I J A B : ℕ → ℕ) (t : ℕ → ℝ) (e : ℝ) (h : ℕ → ℕ → ℝ) (g : ℕ → ℕ → ℕ → ℕ → ℝ) := E0 e h g + (∑ x ∈ range D, t x * (gA g (I x) (J x) (A x) (B x)/2 + gA g (A x) (B x) (I x) (J x)/2)) + ∑ x ∈ range D, ∑ y ∈ range D, t x * EL e h g (I x) (J x) (A x) (B x) (I y) (J y) (A y) (B y) * t y
def hit (a b c d : ℕ) := a = c ∨ a = d ∨ b = c ∨ b = d
def same (a b c d : ℕ) := (a = c ∧ b = d) ∨ (a = d ∧ b = c)
lemma el_zero {E F G i j a b k l c d} (h : ¬(same i j k l ∨ same a b c d ∨ (hit a b c d ∧ hit k l i j))) : el E F G i j a b k l c d = 0 := by
  have x {a b c d} (h : ¬same a b c d) : DD a b c d = 0 := by unfold same DD dl at *; /-> h✝ : ¬((i = k ∧ j = l ∨ i = l ∧ j = k) ∨ (a✝ = c✝ ∧ b✝ = d✝ ∨ a✝ = d✝ ∧ b✝ = c✝) ∨ hit a✝ b✝ c✝ d✝ ∧ hit k l i j);  h : ¬(a = c ∧ b = d ∨ a = d ∧ b = c)  ⊢ (((if a = c then 1 else 0) * if b = d then 1 else 0) - (if a = d then 1 else 0) * if b = c then 1 else 0) = 0 -/ split_ifs <;> simp_all
  have y {a b c d} (h : ¬hit a b c d) F : AS a b c d F = 0 := by simp only [hit, not_or] at h; /-> h : ¬a = c ∧ ¬a = d ∧ ¬b = c ∧ ¬b = d -/ simp [AS, dl, h]
  rw [not_or, not_or, not_and_or] at h
  --> h : ¬same i j k l ∧ ¬same a b c d ∧ (¬hit a b c d ∨ ¬hit k l i j)
  rcases h.2.2 with k|k <;> simp only [el, TT, T2, x h.1, x h.2.1, y k] <;> simp [AS]
lemma ci_bound (nuc : List (ℝ × Space)) {m D : ℕ} {φ} (hφ : Orbitals m φ) (I J A B : ℕ → ℕ) (t : ℕ → ℝ) (E : ℝ) (ok : ∀ x < D, Ok (2*m) (I x) (J x) (A x) (B x))
    (h : ℕ → ℕ → ℝ) (g : ℕ → ℕ → ℕ → ℕ → ℝ)
    (hh : ∀ p < m, ∀ q < m, form₁ (fun y => -(nuc.map fun n : ℝ × Space => n.1 / ‖y - n.2‖ : List ℝ).sum) (φ p) (φ q) = h p q)
    (hg : ∀ p < m, ∀ q < m, ∀ r < m, ∀ s < m, ∫ y, ∫ z, φ p y * φ q y * (φ r z * φ s z) / ‖y - z‖ = g p q r s)
    (D0 : 0 < D) (neg : Tot D I J A B t (nuclearRepulsion nuc - E) (fun p q => if p%2 = q%2 then h (p/2) (q/2) else 0)
      (fun p q r s => if p%2 = q%2 ∧ r%2 = s%2 then g (p/2) (q/2) (r/2) (s/2) else 0) < 0) :
    (molecule 21 11 nuc).groundEnergy < E := by
  have so := CI.SpinOrbitals.interleave (φ := fun _ => φ) fun _ _ => hφ
  --> so : CI.SpinOrbitals (2 * m) (fun x => x % 2) fun p => φ (p / 2)
  let c x := if x < D then t x else 1
  let v x := if x < D then dbl (I x) (J x) (A x) (B x) else Ph
  have m0 : Ph ∈ CI.sector (2*m) (·%2) 11 10 := basis_mem ⟨range_mono (by have := ok 0 D0; unfold Ok at this; omega), by decide⟩
  have mem : ∑ x ∈ range (D+1), c x • v x ∈ CI.sector (2*m) (·%2) 11 10 := by
    refine Submodule.sum_mem _ fun x _ => Submodule.smul_mem _ _ ?_
    --> x : ℕ;  x✝ : x ∈ range (D + 1)  ⊢ v x ∈ sector (2 * m) (fun x => x % 2) 11 10
    dsimp only [v]; split_ifs with hx
    swap; /-> hx : ¬x < D  ⊢ Ph ∈ sector (2 * m) (fun x => x % 2) 11 10 -/ exact m0
    --> hx : x < D  ⊢ dbl (I x) (J x) (A x) (B x) ∈ sector (2 * m) (fun x => x % 2) 11 10
    obtain ⟨a,b,c,d,e,f,g,h⟩ := ok x hx
    --> hh : ∀ p < m, ∀ q < m, form₁ (fun y => -(List.map (fun n => n.1 / ‖y - n.2‖) nuc).sum) (φ p) (φ q) = h✝ p q
    --> hg : ∀ p < m, ∀ q < m, ∀ r < m, ∀ s < m, … = g✝ p q r s
    --> neg : (Tot D I J A B t (nuclearRepulsion nuc - E) (fun p q => if p % 2 = q % 2 then h✝ (p / 2) (q / 2) else 0) fun p q r s => if p % 2 = q % 2 ∧ r % 2 = s % 2 then g✝ (p / 2) (q / 2) (r / 2) (s / 2) else 0) < 0
    --> a : I x < 21;  b : J x < 21;  c : 21 ≤ A x;  d : 21 ≤ B x;  e : A x < 2 * m;  f : B x < 2 * m
    --> g : A x % 2 = I x % 2;  h : B x % 2 = J x % 2
    simp only [dbl, qC, a, b, c.not_gt, d.not_gt, if_true, if_false]
    --> ⊢ (cre (A x)) ((ann (I x)) ((cre (B x)) ((ann (J x)) Ph))) ∈ sector (2 * m) (fun x => x % 2) 11 10
    exact excite_mem (excite_mem m0 f h) e g
  refine (regular_molecule _ _ _).groundEnergy_lt ((smoothable_pauli 11).admits (trial_wave (v := ∑ x ∈ range (D+1), c x • v x) so) pauli_wave) ?_
  --> ⊢ (molecule 21 11 nuc).energy (wave 21 11 (2 * m) (fun x => x % 2) (fun p => φ (p / 2)) (∑ x ∈ range (D + 1), c x • v x)) < E * ∫ (x : Config 21), wave 21 11 (2 * m) (fun x => x % 2) (fun p => φ (p / 2)) (∑ x ∈ range (D + 1), c x • v x) x ^ 2
  simp only [sq]
  --> ⊢ … < E * ∫ (x : Config 21), … * wave 21 11 (2 * m) (fun x => x % 2) (fun p => φ (p / 2)) (∑ x ∈ range (D + 1), c x • v x) x
  rw [← form_self, element_wave (elements_molecule _ _ _) so rfl mem mem, element_wave elements_overlap so rfl mem mem, element_sum, element_sum, ← sub_neg]
  refine lt_of_eq_of_lt ?_ neg
  have z e h g : Tot D I J A B t e h g = ∑ x ∈ range (D+1), ∑ y ∈ range (D+1), c x * EE (2*m) e h g (v x) (v y) * c y := by
    simp only [sum_range_succ _ D, sum_add_distrib]
    --> ⊢ Tot D I J A B t e h g = ∑ x ∈ range D, ∑ y ∈ range D, … + ∑ x ∈ range D, c x * EE (2 * m) e h g (v x) (v D) * c D + (∑ y ∈ range D, c D * EE (2 * m) e h g (v D) (v y) * c y + c D * EE (2 * m) e h g (v D) (v D) * c D)
    rw [show ∀ a b c d : ℝ, a+b+(c+d) = d+(c+b)+a by intros; ring, ← sum_add_distrib]
    --> ⊢ Tot D I J A B t e h g = … + ∑ x ∈ range D, (c D * EE (2 * m) e h g (v D) (v x) * c x + c x * EE (2 * m) e h g (v x) (v D) * c D) + ∑ x ∈ range D, ∑ y ∈ range D, c x * EE (2 * m) e h g (v x) (v y) * c y
    refine congrArg₂ _ (congrArg₂ _ ?_ (sc fun x hx => ?_)) (sc fun x hx => sc fun y hy => ?_)
    --> ⊢ E0 e h g = c D * EE (2 * m) e h g (v D) (v D) * c D
    · simp [c, v, elem0 (ok 0 D0)]
    --> x : ℕ;  hx : x < D
    --> ⊢ t x * (gA g (I x) (J x) (A x) (B x) / 2 + gA g (A x) (B x) (I x) (J x) / 2) = … + …
    · simp [c, v, hx, elem0 (ok x hx)]; /-> ⊢ … = gA g (I x) (J x) (A x) (B x) / 2 * t x + t x * (gA g (A x) (B x) (I x) (J x) / 2) -/ ring
    --> x : ℕ;  hx : x < D;  y : ℕ;  hy : y < D
    --> ⊢ t x * EL e h g (I x) (J x) (A x) (B x) (I y) (J y) (A y) (B y) * t y = …
    · simp only [c, v, hx, hy, if_true, EE, elem (ok x hx) (ok y hy)]
  simp only [z, mul_sum, ← sum_sub_distrib]
  refine sc fun x hx => sc fun y hy => ?_
  --> x : ℕ;  hx : x < D + 1;  y : ℕ;  hy : y < D + 1  ⊢ (long)
  have k u v : element (2*m) (·%2) (nuclearRepulsion nuc) (fun p q => form₁ (fun y => -(nuc.map fun n => n.1 / ‖y - n.2‖).sum) (φ (p/2)) (φ (q/2))) (fun p q r s => ∫ y, ∫ z, (φ (p/2) * φ (q/2)) y * (φ (r/2) * φ (s/2)) z / ‖y - z‖) u v = element (2*m) (·%2) (nuclearRepulsion nuc) (fun p q => h (p/2) (q/2)) (fun p q r s => g (p/2) (q/2) (r/2) (s/2)) u v := by
    unfold element; congr 2
    --> ⊢ ∑ p ∈ range (2 * m), ∑ q ∈ range (2 * m), (if (fun x => x % 2) p = (fun x => x % 2) q then … p q else 0) * ((dot (2 * m)) ((ann p) u)) ((ann q) v) = ∑ p ∈ range (2 * m), ∑ q ∈ range (2 * m), (if (fun x => x % 2) p = (fun x => x % 2) q then (fun p q => h (p / 2) (q / 2)) p q else 0) * ((dot (2 * m)) ((ann p) u)) ((ann q) v)
    · exact sc fun p _ => sc fun q _ => by dsimp only; /-> p : ℕ;  x✝¹ : p < 2 * m;  q : ℕ;  x✝ : q < 2 * m  ⊢ (if p % 2 = q % 2 then … else 0) * … = (if p % 2 = q % 2 then h (p / 2) (q / 2) else 0) * … -/ rw [hh] <;> omega
    · exact S4congr fun p _ q _ r _ s _ => by dsimp only [Pi.mul_apply]; rw [hg] <;> omega
  rw [k]
  simp only [element, EE, S4, Pi.zero_apply, ite_self, zero_mul, sum_const_zero]; ring
end My
end
end

-- Module UpA
def UpA.Facts : Prop :=
  ((∀ «p» : ℕ, «p» < (Numerics.«unA») → ((0 : ℝ) < (Numerics.«ueA» «p»))) ∧ ((∀ «i» : ℕ, «i» < (Numerics.«umA») → ((0 : ℝ) < (Numerics.«uWA» «i» «i»))) ∧ (((Numerics.«umA») ≤ (Numerics.«unA»)) ∧ ((0 : ℕ) < (Numerics.«uDA»))))) ∧
  (∀ «h» : ℕ, «h» < (Numerics.«uHA») → (((0 : … (the rest restates the numerics in Lean)
section
noncomputable section
namespace My
open QM Finset Numerics
def ub_A (p : ℕ) := gto (ueA p) (posA (ucA p)) fun k => ulA p k
def herA (h : ℕ) (x : Space) := hermiteGauss (upA (uhfA h)) (fun k => uhtA h k) (WithLp.toLp 2 (fun k : Fin 3 => uPA (uhfA h) k) - x)
def c1A (F : ℕ → ℝ) (x : ℕ) := ∑ t ∈ range (ulA (u1A x) 0+ulA (u2A x) 0+1), uEA x 0 t * ∑ u ∈ range (ulA (u1A x) 1+ulA (u2A x) 1+1), uEA x 1 u * ∑ v ∈ range (ulA (u1A x) 2+ulA (u2A x) 2+1), uEA x 2 v * F (uhA (ufpA x) t u v)
def c3A (F : ℕ → ℝ) (x : ℕ) := ∑ q ∈ range unA, uUA (u2A x) q * ∑ p ∈ range unA, uUA (u1A x) p * c1A F (utA p q)
def BtA (f g n : ℕ) : ℝ := if g ≤ f ∧ n ≤ uLA f+uLA g then (-2*(upA f*upA g/(upA f+upA g)))^n*boys n (upA f*upA g/(upA f+upA g)*((uPA f 0-uPA g 0)^2+(uPA f 1-uPA g 1)^2+(uPA f 2-uPA g 2)^2)) else 0
def JtA (h g : ℕ) : ℝ := let cf k n := qm_gauss_coefficient (uhtA h k+uhtA g k) n (uPA (uhfA h) k-uPA (uhfA g) k)
  if uhfA g ≤ uhfA h then 2*Real.pi^2*√(Real.pi/(upA (uhfA h)+upA (uhfA g)))/(upA (uhfA h)*upA (uhfA g))*((-1)^(uhtA g 0+uhtA g 1+uhtA g 2)*∑ i ∈ range (uhtA h 0+uhtA g 0+1), cf 0 i*∑ j ∈ range (uhtA h 1+uhtA g 1+1), cf 1 j*∑ k ∈ range (uhtA h 2+uhtA g 2+1), cf 2 k*BtA (uhfA h) (uhfA g) (i+j+k)) else 0
def JfA (h g : ℕ) := if uhfA g ≤ uhfA h then JtA h g else JtA g h
def ellA (E : ℝ) (F : ℕ → ℕ → ℝ) (G : ℕ → ℕ → ℕ → ℕ → ℝ) (i j a b k l c d : ℕ) : ℝ := (uDDA i j k l)*(uDDA a b c d)*E+((uDDA i j k l)*((if b = d then (F a c) else 0)-(if b = c then (F a d) else 0)-(if a = d then (F b c) else 0)+(if a = c then (F b d) else 0))-(uDDA a b c d)*((if l = j then (F k i) else 0)-(if l = i then (F k j) else 0)-(if k = j then (F l i) else 0)+(if k = i then (F l j) else 0)))+((uDDA i j k l)*(G a b c d)+(uDDA a b c d)*(G k l i j)-((if b = d then ((if l = j then (G a k c i) else 0)-(if l = i then (G a k c j) else 0)-(if k = j then (G a l c i) else 0)+(if k = i then (G a l c j) else 0)) else 0)-(if b = c then ((if l = j then (G a k d i) else 0)-(if l = i then (G a k d j) else 0)-(if k = j then (G a l d i) else 0)+(if k = i then (G a l d j) else 0)) else 0)-(if a = d then ((if l = j then (G b k c i) else 0)-(if l = i then (G b k c j) else 0)-(if k = j then (G b l c i) else 0)+(if k = i then (G b l c j) else 0)) else 0)+(if a = c then ((if l = j then (G b k d i) else 0)-(if l = i then (G b k d j) else 0)-(if k = j then (G b l d i) else 0)+(if k = i then (G b l d j) else 0)) else 0)))/2
lemma totA (D I J A B t e h g) : Tot D I J A B t e h g = E0 e h g + (∑ x ∈ range D, t x * (gA g (I x) (J x) (A x) (B x)/2 + gA g (A x) (B x) (I x) (J x)/2)) + ∑ x ∈ range D, ∑ y ∈ range D, if link (I x) (J x) (A x) (B x) (I y) (J y) (A y) (B y) = 1 then t x * ellA (E0 e h g) (fun x y => h x y + (∑ p ∈ range 21, gA g x p y p) / 2) (gA g) (I x) (J x) (A x) (B x) (I y) (J y) (A y) (B y) * t y else 0 := by
  have d p q r s : uDDA p q r s = DD p q r s := by simp only [uDDA, DD, dl, ite_zero_mul_ite_zero]; /-> ⊢ ↑(if p = r ∧ q = s then 1 else 0) - ↑(if p = s ∧ q = r then 1 else 0) = (if p = r ∧ q = s then 1 * 1 else 0) - if p = s ∧ q = r then 1 * 1 else 0 -/ simp
  have k : ellA = el := by ext; /-> ⊢ ellA x✝¹⁰ x✝⁹ x✝⁸ x✝⁷ x✝⁶ x✝⁵ x✝⁴ x✝³ x✝² x✝¹ x✝ = el x✝¹⁰ x✝⁹ x✝⁸ x✝⁷ x✝⁶ x✝⁵ x✝⁴ x✝³ x✝² x✝¹ x✝ -/ simp only [ellA, el, d, TT, T2, AS, dl, ite_mul, one_mul, zero_mul]
  refine congrArg _ (sc fun x _ => sc fun y _ => ?_)
  --> x : ℕ;  x✝¹ : x < D;  y : ℕ;  x✝ : y < D
  --> ⊢ t x * EL e h g (I x) (J x) (A x) (B x) (I y) (J y) (A y) (B y) * t y = …
  split_ifs with c
  --> c : link (I x) (J x) (A x) (B x) (I y) (J y) (A y) (B y) = 1
  --> ⊢ t x * EL e h g (I x) (J x) (A x) (B x) (I y) (J y) (A y) (B y) * t y = t x * ellA (E0 e h g) (fun x y => h x y + (∑ p ∈ range 21, gA g x p y p) / 2) (gA g) (I x) (J x) (A x) (B x) (I y) (J y) (A y) (B y) * t y
  · rw [k]; /-> ⊢ … = t x * el (E0 e h g) … (gA g) (I x) (J x) (A x) (B x) (I y) (J y) (A y) (B y) * t y -/ rfl
  --> c : ¬link (I x) (J x) (A x) (B x) (I y) (J y) (A y) (B y) = 1
  --> ⊢ t x * EL e h g (I x) (J x) (A x) (B x) (I y) (J y) (A y) (B y) * t y = 0
  · rw [EL, el_zero fun n => c (if_pos n)]; /-> ⊢ t x * 0 * t y = 0 -/ simp
lemma upperA (h : UpA.Facts) : (molecule 21 11 geometryA).groundEnergy < ubA := by
  obtain ⟨⟨ep,wp,mn,d0⟩,hp,tr,hx,ok,neg,-⟩ := h
  --> ep : ∀ p < unA, 0 < ueA p;  wp : ∀ i < umA, 0 < uWA i i;  mn : umA ≤ unA;  d0 : 0 < uDA
  --> hp : ∀ h < uHA, 0 < upA (uhfA h) ∧ uhtA h 0 + uhtA h 1 + uhtA h 2 ≤ uLA (uhfA h)
  --> tr : ∀ p < unA, ∀ q < unA, (u1A (utA p q) = p ∧ u2A (utA p q) = q ∨ u1A (utA p q) = q ∧ u2A (utA p q) = p) ∧ utA p q < unA * (unA + 1) / 2
  --> ok : ∀ x < uDA, uIA x < 21 ∧ uJA x < 21 ∧ 21 ≤ uAA x ∧ 21 ≤ uBA x ∧ uAA x < 2 * umA ∧ uBA x < 2 * umA ∧ uAA x % 2 = uIA x % 2 ∧ uBA x % 2 = uJA x % 2
  --> neg : uTotA (repA - ubA) < 0
  have tb p (h : p < unA) : Trial (ub_A p) := trial_gto (ep p h)
  have orb : Orbitals umA (combine unA ub_A uUA) := orbitals_of_gramSchmidt tb uSA uCA uWA
    (fun p hp q hq => by simp only [ub_A, gto_overlap (add_pos (ep p hp) (ep q hq)), uSA, Finset.prod_range]; /-> p : ℕ;  hp : p < unA;  q : ℕ;  hq : q < unA  ⊢ ∏ x, qm_overlap (ueA p) ((posA (ucA p)).ofLp x) (ulA p ↑x) (ueA q) ((posA (ucA q)).ofLp x) (ulA q ↑x) = ∏ i, uoA p q ↑i -/ rfl)
    (fun j _ i _ => by rw [uWA]) (fun i p => by rw [uUA]) wp
  have rh h (k : h < uHA) : Rapid (herA h) := by have := (hp h k).1; unfold herA; /-> this : 0 < upA (uhfA h)  ⊢ Rapid fun x => hermiteGauss (upA (uhfA h)) (fun k => uhtA h ↑k) ((WithLp.toLp 2 fun k => uPA (uhfA h) ↑k) - x) -/ fun_prop (disch := assumption)
  have ch σ (hσ : Rapid σ) F (hF : ∀ h < uHA, RP σ (herA h) (F h)) i (hi : i < umA) j (hj : j < umA) : RP σ (fun y => combine unA ub_A uUA i y * combine unA ub_A uUA j y) (c3A F (utA i j)) := by
    have a x (k : x < unA*(unA+1)/2) : RP σ (fun y => ub_A (u1A x) y * ub_A (u2A x) y) (c1A F x) := by
      obtain ⟨a,b,c⟩ := hx x k
      --> a : 0 < ueA (u1A x) + ueA (u2A x)
      --> b : ueA (u1A (uxA (ufpA x))) = ueA (u1A x) ∧ ueA (u2A (uxA (ufpA x))) = ueA (u2A x) ∧ ucA (u1A (uxA (ufpA x))) = ucA (u1A x) ∧ ucA (u2A (uxA (ufpA x))) = ucA (u2A x)
      --> c : ∀ t < ulA (u1A x) 0 + ulA (u2A x) 0 + 1, ∀ u < ulA (u1A x) 1 + ulA (u2A x) 1 + 1, ∀ v < ulA (u1A x) 2 + ulA (u2A x) 2 + 1, uhA (ufpA x) t u v < uHA ∧ uhfA (uhA (ufpA x) t u v) = ufpA x ∧ uhtA (uhA (ufpA x) t u v) 0 = t ∧ uhtA (uhA (ufpA x) t u v) 1 = u ∧ uhtA (uhA (ufpA x) t u v) 2 = v
      refine (RP.sum hσ fun t ht => RP.sum hσ fun u hu => RP.sum hσ fun v hv => hF _ (c t ht u hu v hv).1).of fun y => ?_
      --> y : Space
      --> ⊢ ∑ i ∈ range (ulA (u1A x) 0 + ulA (u2A x) 0 + 1), uEA x 0 i * ∑ i_1 ∈ range (ulA (u1A x) 1 + ulA (u2A x) 1 + 1), uEA x 1 i_1 * ∑ i_2 ∈ range (ulA (u1A x) 2 + ulA (u2A x) 2 + 1), uEA x 2 i_2 * herA (uhA (ufpA x) i i_1 i_2) y = ub_A (u1A x) y * ub_A (u2A x) y
      rw [ub_A, ub_A, gto_mul a]
      --> ⊢ … = hermiteSum (ueA (u1A x)) (posA (ucA (u1A x))) (fun k => ulA (u1A x) ↑k) (ueA (u2A x)) (posA (ucA (u2A x))) (fun k => ulA (u2A x) ↑k) fun t => hermiteGauss (ueA (u1A x) + ueA (u2A x)) t (productCentre (ueA (u1A x)) (posA (ucA (u1A x))) (ueA (u2A x)) (posA (ucA (u2A x))) - y)
      refine sc fun t ht => congrArg₂ _ rfl <| sc fun u hu => congrArg₂ _ rfl <| sc fun v hv => congrArg₂ _ rfl ?_
      --> t : ℕ;  ht : t < ulA (u1A x) 0 + ulA (u2A x) 0 + 1;  u : ℕ
      --> hu : u < ulA (u1A x) 1 + ulA (u2A x) 1 + 1;  v : ℕ;  hv : v < ulA (u1A x) 2 + ulA (u2A x) 2 + 1
      --> ⊢ herA (uhA (ufpA x) t u v) y = (fun t => …) ![t, u, v]
      have c := (c t ht u hu v hv).2
      --> c : uhfA (uhA (ufpA x) t u v) = ufpA x ∧ uhtA (uhA (ufpA x) t u v) 0 = t ∧ uhtA (uhA (ufpA x) t u v) 1 = u ∧ uhtA (uhA (ufpA x) t u v) 2 = v
      simp only [herA, c.1, upA, uPA, uXA, b]
      --> ⊢ hermiteGauss (ueA (u1A x) + ueA (u2A x)) (fun k => uhtA (uhA (ufpA x) t u v) ↑k) ((WithLp.toLp 2 fun k => (ueA (u1A x) * geoA (ucA (u1A x)) ↑k + ueA (u2A x) * geoA (ucA (u2A x)) ↑k) / (ueA (u1A x) + ueA (u2A x))) - y) = hermiteGauss (ueA (u1A x) + ueA (u2A x)) ![t, u, v] …
      congr 1; ext k; /-> k : Fin 3  ⊢ uhtA (uhA (ufpA x) t u v) ↑k = ![t, u, v] k -/ fin_cases k <;> simp [c]
    have b p hp q hq : RP σ (fun y => ub_A p y * ub_A q y) (c1A F (utA p q)) := (a _ (tr p hp q hq).2).of fun y => by
      --> p : ℕ;  hp : p < unA;  q : ℕ;  hq : q < unA;  y : Space
      --> ⊢ ub_A (u1A (utA p q)) y * ub_A (u2A (utA p q)) y = ub_A p y * ub_A q y
      rcases (tr p hp q hq).1 with k|k <;> simp only [k, mul_comm]
    refine (RP.sum hσ fun q hq => RP.sum hσ fun p hp => b p hp q hq).of fun y => ?_
    --> y : Space
    --> ⊢ ∑ i_1 ∈ range unA, uUA (u2A (utA i j)) i_1 * ∑ i_2 ∈ range unA, uUA (u1A (utA i j)) i_2 * (ub_A i_2 y * ub_A i_1 y) = …
    trans combine unA ub_A uUA (u2A (utA i j)) y * combine unA ub_A uUA (u1A (utA i j)) y
    --> ⊢ … = combine unA ub_A uUA (u2A (utA i j)) y * combine unA ub_A uUA (u1A (utA i j)) y
    · simp only [combine, sum_mul]; simp only [mul_sum]; /-> ⊢ ∑ x ∈ range unA, ∑ i_1 ∈ range unA, uUA (u2A (utA i j)) x * (uUA (u1A (utA i j)) i_1 * (ub_A i_1 y * ub_A x y)) = ∑ x ∈ range unA, ∑ i_1 ∈ range unA, uUA (u2A (utA i j)) x * ub_A x y * (uUA (u1A (utA i j)) i_1 * ub_A i_1 y) -/ exact sc fun _ _ => sc fun _ _ => by ring
    --> ⊢ combine unA ub_A uUA (u2A (utA i j)) y * combine unA ub_A uUA (u1A (utA i j)) y = …
    · rcases (tr i (by omega) j (by omega)).1 with k|k <;> simp only [k, mul_comm]
  have J0 h (hh : h < uHA) g (hg : g < uHA) (l : uhfA g ≤ uhfA h) : RP (herA g) (herA h) (JtA h g) := by
    refine ⟨rh h hh, ?_⟩
    --> ⊢ ∫ (x : Space) (y : Space), herA h x * herA g y / ‖x - y‖ = JtA h g
    have a := hp h hh; have b := hp g hg
    --> a : 0 < upA (uhfA h) ∧ uhtA h 0 + uhtA h 1 + uhtA h 2 ≤ uLA (uhfA h)
    --> b : 0 < upA (uhfA g) ∧ uhtA g 0 + uhtA g 1 + uhtA g 2 ≤ uLA (uhfA g)
    simp only [herA, hermiteGauss_repulsion a.1 b.1, hermiteCoulomb_eq_sum, JtA, l, if_true, Pi.add_apply, zero_add]
    refine congrArg _ <| congrArg _ <| sc fun t ht => congrArg₂ _ rfl <| sc fun u hu => congrArg₂ _ rfl <| sc fun v hv => congrArg₂ _ rfl ?_
    --> t : ℕ;  ht : t < uhtA h ↑0 + uhtA g ↑0 + 1;  u : ℕ;  hu : u < uhtA h ↑1 + uhtA g ↑1 + 1;  v : ℕ
    --> hv : v < uhtA h ↑2 + uhtA g ↑2 + 1  ⊢ (long)
    rw [BtA, if_pos (by simp only [Fin.val_zero, Fin.val_one, Fin.val_two] at ht hu hv; omega)]; rfl
  have J g (hg : g < uHA) h (hh : h < uHA) : RP (herA g) (herA h) (JfA h g) := dite _ (fun l => by rw [JfA, if_pos l]; exact J0 h hh g hg l) fun l : ¬uhfA g ≤ uhfA h => by rw [JfA, if_neg l]; /-> g : ℕ;  hg : g < uHA;  h : ℕ;  hh : h < uHA;  l : ¬uhfA g ≤ uhfA h  ⊢ RP (herA g) (herA h) (JtA g h) -/ exact (J0 g hg h hh (by omega)).symm (rh h hh)
  refine ci_bound _ orb uIA uJA uAA uBA uTA _ ok uKA (fun p q r s => c3A (fun g => c3A (fun h => JfA h g) (utA p q)) (utA r s)) (fun i _ j _ => ?_) (fun p hp q hq r hr s hs => ?_) d0 ?_
  --> i : ℕ;  x✝¹ : i < umA;  j : ℕ;  x✝ : j < umA
  --> ⊢ form₁ (fun y => -(List.map (fun n => n.1 / ‖y - n.2‖) geometryA).sum) (combine unA ub_A uUA i) (combine unA ub_A uUA j) = uKA i j
  · simp only [attA]
    --> ⊢ form₁ (fun y => ∑ a ∈ range 4, -chg a * (1 / ‖y - posA a‖)) (combine unA ub_A uUA i) (combine unA ub_A uUA j) = uKA i j
    have w : Weight fun y : Space => ∑ a ∈ range 4, -chg a * (1/‖y - posA a‖) := by fun_prop
    unfold combine
    --> ⊢ (form₁ … (fun y => ∑ p ∈ range unA, uUA i p * ub_A p y) fun y => ∑ p ∈ range unA, uUA j p * ub_A p y) = uKA i j
    rw [form₁_sum_sum w _ _ _ _ (fun p h => tb p (mem_range.1 h)) (fun p h => tb p (mem_range.1 h))]
    --> ⊢ ∑ i_1 ∈ range unA, ∑ j_1 ∈ range unA, uUA i i_1 * form₁ … (ub_A i_1) (ub_A j_1) * uUA j j_1 = uKA i j
    refine sc fun p hp => sc fun q hq => congrArg₂ _ (congrArg _ ?_) rfl
    --> p : ℕ;  hp : p < unA;  q : ℕ;  hq : q < unA
    --> ⊢ form₁ (fun y => ∑ a ∈ range 4, -chg a * (1 / ‖y - posA a‖)) (ub_A p) (ub_A q) = ukA p q
    have a := tb p hp; have b := tb q hq; have e := add_pos (ep p hp) (ep q hq)
    --> a : Trial (ub_A p);  b : Trial (ub_A q);  e : 0 < ueA p + ueA q
    rw [form₁_eq w a b]; simp only [sum_mul, mul_assoc]
    --> ⊢ ∑ k, (∫ (x : Space), pd (unit k) (ub_A p) x * pd (unit k) (ub_A q) x) / 2 + ∫ (x : Space), ∑ x_1 ∈ range 4, -chg x_1 * (1 / ‖x - posA x_1‖ * (ub_A p x * ub_A q x)) = ukA p q
    rw [(HI.sum fun i _ => (⟨by fun_prop, rfl⟩ : HI (fun y => 1/‖y - posA i‖*(ub_A p y*ub_A q y)) _)).2]
    --> ⊢ … + ∑ i ∈ range 4, -chg i * ∫ (x : Space), (fun y => 1 / ‖y - posA i‖ * (ub_A p y * ub_A q y)) x = ukA p q
    simp only [ub_A, gto_slopes e, gto_coulomb e, hermiteCoulomb_eq]
    refine congrArg₂ _ ?_ rfl
    --> ⊢ ∑ x, (∏ x_1, if x_1 = x then qm_slopes (ueA p) ((posA (ucA p)).ofLp x_1) (ulA p ↑x_1) (ueA q) ((posA (ucA q)).ofLp x_1) (ulA q ↑x_1) else qm_overlap (ueA p) ((posA (ucA p)).ofLp x_1) (ulA p ↑x_1) (ueA q) ((posA (ucA q)).ofLp x_1) (ulA q ↑x_1)) / 2 = ∑ k ∈ range 3, (∏ j ∈ range 3, if j = k then qm_slopes (ueA p) (uXA p j) (ulA p j) (ueA q) (uXA q j) (ulA q j) else uoA p q j) / 2
    simp only [Finset.sum_range, Finset.prod_range, Fin.val_inj]; /-> ⊢ … = ∑ x, (∏ x_1, if x_1 = x then qm_slopes (ueA p) (uXA p ↑x_1) (ulA p ↑x_1) (ueA q) (uXA q ↑x_1) (ulA q ↑x_1) else uoA p q ↑x_1) / 2 -/ rfl
  --> p : ℕ;  hp : p < umA;  q : ℕ;  hq : q < umA;  r : ℕ;  hr : r < umA;  s : ℕ;  hs : s < umA
  --> ⊢ ∫ (y : Space) (z : Space), combine unA ub_A uUA p y * combine unA ub_A uUA q y * (combine unA ub_A uUA r z * combine unA ub_A uUA s z) / ‖y - z‖ = c3A (fun g => c3A (fun h => JfA h g) (utA p q)) (utA r s)
  · have k : Rapid fun y => combine unA ub_A uUA p y * combine unA ub_A uUA q y := (show ∀ f g : Space → ℝ, Trial f → Trial g → Rapid fun y => f y * g y from fun f g a b => by fun_prop) _ _ (orb.trial p hp) (orb.trial q hq)
    have := ch _ k _ (fun g hg => (ch _ (rh g hg) _ (J g hg) p hp q hq).symm (rh g hg)) r hr s hs
    --> this : RP (fun y => combine unA ub_A uUA p y * combine unA ub_A uUA q y) (fun y => combine unA ub_A uUA r y * combine unA ub_A uUA s y) (c3A (fun g => c3A (fun h => JfA h g) (utA p q)) (utA r s))
    exact (this.symm k).2
  --> ⊢ (Tot uDA uIA uJA uAA uBA uTA (nuclearRepulsion geometryA - ubA) (fun p q => if p % 2 = q % 2 then uKA (p / 2) (q / 2) else 0) fun p q r s => if p % 2 = q % 2 ∧ r % 2 = s % 2 then c3A (fun g => c3A (fun h => JfA h g) (utA (p / 2) (q / 2))) (utA (r / 2) (s / 2)) else 0) < 0
  · rw [totA, nrepA]; exact neg
end My
end
end

-- Module UpB
def UpB.Facts : Prop :=
  ((∀ «p» : ℕ, «p» < (Numerics.«unB») → ((0 : ℝ) < (Numerics.«ueB» «p»))) ∧ ((∀ «i» : ℕ, «i» < (Numerics.«umB») → ((0 : ℝ) < (Numerics.«uWB» «i» «i»))) ∧ (((Numerics.«umB») ≤ (Numerics.«unB»)) ∧ ((0 : ℕ) < (Numerics.«uDB»))))) ∧
  (∀ «h» : ℕ, «h» < (Numerics.«uHB») → (((0 : … (the rest restates the numerics in Lean)
section
noncomputable section
namespace My
open QM Finset Numerics
def ub_B (p : ℕ) := gto (ueB p) (posB (ucB p)) fun k => ulB p k
def herB (h : ℕ) (x : Space) := hermiteGauss (upB (uhfB h)) (fun k => uhtB h k) (WithLp.toLp 2 (fun k : Fin 3 => uPB (uhfB h) k) - x)
def c1B (F : ℕ → ℝ) (x : ℕ) := ∑ t ∈ range (ulB (u1B x) 0+ulB (u2B x) 0+1), uEB x 0 t * ∑ u ∈ range (ulB (u1B x) 1+ulB (u2B x) 1+1), uEB x 1 u * ∑ v ∈ range (ulB (u1B x) 2+ulB (u2B x) 2+1), uEB x 2 v * F (uhB (ufpB x) t u v)
def c3B (F : ℕ → ℝ) (x : ℕ) := ∑ q ∈ range unB, uUB (u2B x) q * ∑ p ∈ range unB, uUB (u1B x) p * c1B F (utB p q)
def BtB (f g n : ℕ) : ℝ := if g ≤ f ∧ n ≤ uLB f+uLB g then (-2*(upB f*upB g/(upB f+upB g)))^n*boys n (upB f*upB g/(upB f+upB g)*((uPB f 0-uPB g 0)^2+(uPB f 1-uPB g 1)^2+(uPB f 2-uPB g 2)^2)) else 0
def JtB (h g : ℕ) : ℝ := let cf k n := qm_gauss_coefficient (uhtB h k+uhtB g k) n (uPB (uhfB h) k-uPB (uhfB g) k)
  if uhfB g ≤ uhfB h then 2*Real.pi^2*√(Real.pi/(upB (uhfB h)+upB (uhfB g)))/(upB (uhfB h)*upB (uhfB g))*((-1)^(uhtB g 0+uhtB g 1+uhtB g 2)*∑ i ∈ range (uhtB h 0+uhtB g 0+1), cf 0 i*∑ j ∈ range (uhtB h 1+uhtB g 1+1), cf 1 j*∑ k ∈ range (uhtB h 2+uhtB g 2+1), cf 2 k*BtB (uhfB h) (uhfB g) (i+j+k)) else 0
def JfB (h g : ℕ) := if uhfB g ≤ uhfB h then JtB h g else JtB g h
def ellB (E : ℝ) (F : ℕ → ℕ → ℝ) (G : ℕ → ℕ → ℕ → ℕ → ℝ) (i j a b k l c d : ℕ) : ℝ := (uDDB i j k l)*(uDDB a b c d)*E+((uDDB i j k l)*((if b = d then (F a c) else 0)-(if b = c then (F a d) else 0)-(if a = d then (F b c) else 0)+(if a = c then (F b d) else 0))-(uDDB a b c d)*((if l = j then (F k i) else 0)-(if l = i then (F k j) else 0)-(if k = j then (F l i) else 0)+(if k = i then (F l j) else 0)))+((uDDB i j k l)*(G a b c d)+(uDDB a b c d)*(G k l i j)-((if b = d then ((if l = j then (G a k c i) else 0)-(if l = i then (G a k c j) else 0)-(if k = j then (G a l c i) else 0)+(if k = i then (G a l c j) else 0)) else 0)-(if b = c then ((if l = j then (G a k d i) else 0)-(if l = i then (G a k d j) else 0)-(if k = j then (G a l d i) else 0)+(if k = i then (G a l d j) else 0)) else 0)-(if a = d then ((if l = j then (G b k c i) else 0)-(if l = i then (G b k c j) else 0)-(if k = j then (G b l c i) else 0)+(if k = i then (G b l c j) else 0)) else 0)+(if a = c then ((if l = j then (G b k d i) else 0)-(if l = i then (G b k d j) else 0)-(if k = j then (G b l d i) else 0)+(if k = i then (G b l d j) else 0)) else 0)))/2
lemma totB (D I J A B t e h g) : Tot D I J A B t e h g = E0 e h g + (∑ x ∈ range D, t x * (gA g (I x) (J x) (A x) (B x)/2 + gA g (A x) (B x) (I x) (J x)/2)) + ∑ x ∈ range D, ∑ y ∈ range D, if link (I x) (J x) (A x) (B x) (I y) (J y) (A y) (B y) = 1 then t x * ellB (E0 e h g) (fun x y => h x y + (∑ p ∈ range 21, gA g x p y p) / 2) (gA g) (I x) (J x) (A x) (B x) (I y) (J y) (A y) (B y) * t y else 0 := by
  have d p q r s : uDDB p q r s = DD p q r s := by simp only [uDDB, DD, dl, ite_zero_mul_ite_zero]; simp
  have k : ellB = el := by ext; simp only [ellB, el, d, TT, T2, AS, dl, ite_mul, one_mul, zero_mul]
  refine congrArg _ (sc fun x _ => sc fun y _ => ?_)
  split_ifs with c
  · rw [k]; rfl
  · rw [EL, el_zero fun n => c (if_pos n)]; simp
lemma upperB (h : UpB.Facts) : (molecule 21 11 geometryB).groundEnergy < ubB := by
  obtain ⟨⟨ep,wp,mn,d0⟩,hp,tr,hx,ok,neg,-⟩ := h
  --> ep : ∀ p < unB, 0 < ueB p;  wp : ∀ i < umB, 0 < uWB i i;  mn : umB ≤ unB;  d0 : 0 < uDB
  --> hp : ∀ h < uHB, 0 < upB (uhfB h) ∧ uhtB h 0 + uhtB h 1 + uhtB h 2 ≤ uLB (uhfB h)
  --> tr : ∀ p < unB, ∀ q < unB, (u1B (utB p q) = p ∧ u2B (utB p q) = q ∨ u1B (utB p q) = q ∧ u2B (utB p q) = p) ∧ utB p q < unB * (unB + 1) / 2
  --> ok : ∀ x < uDB, uIB x < 21 ∧ uJB x < 21 ∧ 21 ≤ uAB x ∧ 21 ≤ uBB x ∧ uAB x < 2 * umB ∧ uBB x < 2 * umB ∧ uAB x % 2 = uIB x % 2 ∧ uBB x % 2 = uJB x % 2
  --> neg : uTotB (repB - ubB) < 0
  have tb p (h : p < unB) : Trial (ub_B p) := trial_gto (ep p h)
  have orb : Orbitals umB (combine unB ub_B uUB) := orbitals_of_gramSchmidt tb uSB uCB uWB
    (fun p hp q hq => by simp only [ub_B, gto_overlap (add_pos (ep p hp) (ep q hq)), uSB, Finset.prod_range]; /-> p : ℕ;  hp : p < unB;  q : ℕ;  hq : q < unB  ⊢ ∏ x, qm_overlap (ueB p) ((posB (ucB p)).ofLp x) (ulB p ↑x) (ueB q) ((posB (ucB q)).ofLp x) (ulB q ↑x) = ∏ i, uoB p q ↑i -/ rfl)
    (fun j _ i _ => by rw [uWB]) (fun i p => by rw [uUB]) wp
  have rh h (k : h < uHB) : Rapid (herB h) := by have := (hp h k).1; unfold herB; /-> this : 0 < upB (uhfB h)  ⊢ Rapid fun x => hermiteGauss (upB (uhfB h)) (fun k => uhtB h ↑k) ((WithLp.toLp 2 fun k => uPB (uhfB h) ↑k) - x) -/ fun_prop (disch := assumption)
  have ch σ (hσ : Rapid σ) F (hF : ∀ h < uHB, RP σ (herB h) (F h)) i (hi : i < umB) j (hj : j < umB) : RP σ (fun y => combine unB ub_B uUB i y * combine unB ub_B uUB j y) (c3B F (utB i j)) := by
    have a x (k : x < unB*(unB+1)/2) : RP σ (fun y => ub_B (u1B x) y * ub_B (u2B x) y) (c1B F x) := by
      obtain ⟨a,b,c⟩ := hx x k
      --> a : 0 < ueB (u1B x) + ueB (u2B x)
      --> b : ueB (u1B (uxB (ufpB x))) = ueB (u1B x) ∧ ueB (u2B (uxB (ufpB x))) = ueB (u2B x) ∧ ucB (u1B (uxB (ufpB x))) = ucB (u1B x) ∧ ucB (u2B (uxB (ufpB x))) = ucB (u2B x)
      --> c : ∀ t < ulB (u1B x) 0 + ulB (u2B x) 0 + 1, ∀ u < ulB (u1B x) 1 + ulB (u2B x) 1 + 1, ∀ v < ulB (u1B x) 2 + ulB (u2B x) 2 + 1, uhB (ufpB x) t u v < uHB ∧ uhfB (uhB (ufpB x) t u v) = ufpB x ∧ uhtB (uhB (ufpB x) t u v) 0 = t ∧ uhtB (uhB (ufpB x) t u v) 1 = u ∧ uhtB (uhB (ufpB x) t u v) 2 = v
      refine (RP.sum hσ fun t ht => RP.sum hσ fun u hu => RP.sum hσ fun v hv => hF _ (c t ht u hu v hv).1).of fun y => ?_
      --> y : Space
      --> ⊢ ∑ i ∈ range (ulB (u1B x) 0 + ulB (u2B x) 0 + 1), uEB x 0 i * ∑ i_1 ∈ range (ulB (u1B x) 1 + ulB (u2B x) 1 + 1), uEB x 1 i_1 * ∑ i_2 ∈ range (ulB (u1B x) 2 + ulB (u2B x) 2 + 1), uEB x 2 i_2 * herB (uhB (ufpB x) i i_1 i_2) y = ub_B (u1B x) y * ub_B (u2B x) y
      rw [ub_B, ub_B, gto_mul a]
      --> ⊢ … = hermiteSum (ueB (u1B x)) (posB (ucB (u1B x))) (fun k => ulB (u1B x) ↑k) (ueB (u2B x)) (posB (ucB (u2B x))) (fun k => ulB (u2B x) ↑k) fun t => hermiteGauss (ueB (u1B x) + ueB (u2B x)) t (productCentre (ueB (u1B x)) (posB (ucB (u1B x))) (ueB (u2B x)) (posB (ucB (u2B x))) - y)
      refine sc fun t ht => congrArg₂ _ rfl <| sc fun u hu => congrArg₂ _ rfl <| sc fun v hv => congrArg₂ _ rfl ?_
      --> t : ℕ;  ht : t < ulB (u1B x) 0 + ulB (u2B x) 0 + 1;  u : ℕ
      --> hu : u < ulB (u1B x) 1 + ulB (u2B x) 1 + 1;  v : ℕ;  hv : v < ulB (u1B x) 2 + ulB (u2B x) 2 + 1
      --> ⊢ herB (uhB (ufpB x) t u v) y = (fun t => …) ![t, u, v]
      have c := (c t ht u hu v hv).2
      --> c : uhfB (uhB (ufpB x) t u v) = ufpB x ∧ uhtB (uhB (ufpB x) t u v) 0 = t ∧ uhtB (uhB (ufpB x) t u v) 1 = u ∧ uhtB (uhB (ufpB x) t u v) 2 = v
      simp only [herB, c.1, upB, uPB, uXB, b]
      --> ⊢ hermiteGauss (ueB (u1B x) + ueB (u2B x)) (fun k => uhtB (uhB (ufpB x) t u v) ↑k) ((WithLp.toLp 2 fun k => (ueB (u1B x) * geoB (ucB (u1B x)) ↑k + ueB (u2B x) * geoB (ucB (u2B x)) ↑k) / (ueB (u1B x) + ueB (u2B x))) - y) = hermiteGauss (ueB (u1B x) + ueB (u2B x)) ![t, u, v] …
      congr 1; ext k; /-> k : Fin 3  ⊢ uhtB (uhB (ufpB x) t u v) ↑k = ![t, u, v] k -/ fin_cases k <;> simp [c]
    have b p hp q hq : RP σ (fun y => ub_B p y * ub_B q y) (c1B F (utB p q)) := (a _ (tr p hp q hq).2).of fun y => by
      --> p : ℕ;  hp : p < unB;  q : ℕ;  hq : q < unB;  y : Space
      --> ⊢ ub_B (u1B (utB p q)) y * ub_B (u2B (utB p q)) y = ub_B p y * ub_B q y
      rcases (tr p hp q hq).1 with k|k <;> simp only [k, mul_comm]
    refine (RP.sum hσ fun q hq => RP.sum hσ fun p hp => b p hp q hq).of fun y => ?_
    --> y : Space
    --> ⊢ ∑ i_1 ∈ range unB, uUB (u2B (utB i j)) i_1 * ∑ i_2 ∈ range unB, uUB (u1B (utB i j)) i_2 * (ub_B i_2 y * ub_B i_1 y) = …
    trans combine unB ub_B uUB (u2B (utB i j)) y * combine unB ub_B uUB (u1B (utB i j)) y
    --> ⊢ … = combine unB ub_B uUB (u2B (utB i j)) y * combine unB ub_B uUB (u1B (utB i j)) y
    · simp only [combine, sum_mul]; simp only [mul_sum]; /-> ⊢ ∑ x ∈ range unB, ∑ i_1 ∈ range unB, uUB (u2B (utB i j)) x * (uUB (u1B (utB i j)) i_1 * (ub_B i_1 y * ub_B x y)) = ∑ x ∈ range unB, ∑ i_1 ∈ range unB, uUB (u2B (utB i j)) x * ub_B x y * (uUB (u1B (utB i j)) i_1 * ub_B i_1 y) -/ exact sc fun _ _ => sc fun _ _ => by ring
    --> ⊢ combine unB ub_B uUB (u2B (utB i j)) y * combine unB ub_B uUB (u1B (utB i j)) y = …
    · rcases (tr i (by omega) j (by omega)).1 with k|k <;> simp only [k, mul_comm]
  have J0 h (hh : h < uHB) g (hg : g < uHB) (l : uhfB g ≤ uhfB h) : RP (herB g) (herB h) (JtB h g) := by
    refine ⟨rh h hh, ?_⟩
    --> ⊢ ∫ (x : Space) (y : Space), herB h x * herB g y / ‖x - y‖ = JtB h g
    have a := hp h hh; have b := hp g hg
    --> a : 0 < upB (uhfB h) ∧ uhtB h 0 + uhtB h 1 + uhtB h 2 ≤ uLB (uhfB h)
    --> b : 0 < upB (uhfB g) ∧ uhtB g 0 + uhtB g 1 + uhtB g 2 ≤ uLB (uhfB g)
    simp only [herB, hermiteGauss_repulsion a.1 b.1, hermiteCoulomb_eq_sum, JtB, l, if_true, Pi.add_apply, zero_add]
    refine congrArg _ <| congrArg _ <| sc fun t ht => congrArg₂ _ rfl <| sc fun u hu => congrArg₂ _ rfl <| sc fun v hv => congrArg₂ _ rfl ?_
    --> t : ℕ;  ht : t < uhtB h ↑0 + uhtB g ↑0 + 1;  u : ℕ;  hu : u < uhtB h ↑1 + uhtB g ↑1 + 1;  v : ℕ
    --> hv : v < uhtB h ↑2 + uhtB g ↑2 + 1  ⊢ (long)
    rw [BtB, if_pos (by simp only [Fin.val_zero, Fin.val_one, Fin.val_two] at ht hu hv; omega)]; rfl
  have J g (hg : g < uHB) h (hh : h < uHB) : RP (herB g) (herB h) (JfB h g) := dite _ (fun l => by rw [JfB, if_pos l]; exact J0 h hh g hg l) fun l : ¬uhfB g ≤ uhfB h => by rw [JfB, if_neg l]; /-> g : ℕ;  hg : g < uHB;  h : ℕ;  hh : h < uHB;  l : ¬uhfB g ≤ uhfB h  ⊢ RP (herB g) (herB h) (JtB g h) -/ exact (J0 g hg h hh (by omega)).symm (rh h hh)
  refine ci_bound _ orb uIB uJB uAB uBB uTB _ ok uKB (fun p q r s => c3B (fun g => c3B (fun h => JfB h g) (utB p q)) (utB r s)) (fun i _ j _ => ?_) (fun p hp q hq r hr s hs => ?_) d0 ?_
  --> i : ℕ;  x✝¹ : i < umB;  j : ℕ;  x✝ : j < umB
  --> ⊢ form₁ (fun y => -(List.map (fun n => n.1 / ‖y - n.2‖) geometryB).sum) (combine unB ub_B uUB i) (combine unB ub_B uUB j) = uKB i j
  · simp only [attB]
    --> ⊢ form₁ (fun y => ∑ a ∈ range 4, -chg a * (1 / ‖y - posB a‖)) (combine unB ub_B uUB i) (combine unB ub_B uUB j) = uKB i j
    have w : Weight fun y : Space => ∑ a ∈ range 4, -chg a * (1/‖y - posB a‖) := by fun_prop
    unfold combine
    --> ⊢ (form₁ … (fun y => ∑ p ∈ range unB, uUB i p * ub_B p y) fun y => ∑ p ∈ range unB, uUB j p * ub_B p y) = uKB i j
    rw [form₁_sum_sum w _ _ _ _ (fun p h => tb p (mem_range.1 h)) (fun p h => tb p (mem_range.1 h))]
    --> ⊢ ∑ i_1 ∈ range unB, ∑ j_1 ∈ range unB, uUB i i_1 * form₁ … (ub_B i_1) (ub_B j_1) * uUB j j_1 = uKB i j
    refine sc fun p hp => sc fun q hq => congrArg₂ _ (congrArg _ ?_) rfl
    --> p : ℕ;  hp : p < unB;  q : ℕ;  hq : q < unB
    --> ⊢ form₁ (fun y => ∑ a ∈ range 4, -chg a * (1 / ‖y - posB a‖)) (ub_B p) (ub_B q) = ukB p q
    have a := tb p hp; have b := tb q hq; have e := add_pos (ep p hp) (ep q hq)
    --> a : Trial (ub_B p);  b : Trial (ub_B q);  e : 0 < ueB p + ueB q
    rw [form₁_eq w a b]; simp only [sum_mul, mul_assoc]
    --> ⊢ ∑ k, (∫ (x : Space), pd (unit k) (ub_B p) x * pd (unit k) (ub_B q) x) / 2 + ∫ (x : Space), ∑ x_1 ∈ range 4, -chg x_1 * (1 / ‖x - posB x_1‖ * (ub_B p x * ub_B q x)) = ukB p q
    rw [(HI.sum fun i _ => (⟨by fun_prop, rfl⟩ : HI (fun y => 1/‖y - posB i‖*(ub_B p y*ub_B q y)) _)).2]
    --> ⊢ … + ∑ i ∈ range 4, -chg i * ∫ (x : Space), (fun y => 1 / ‖y - posB i‖ * (ub_B p y * ub_B q y)) x = ukB p q
    simp only [ub_B, gto_slopes e, gto_coulomb e, hermiteCoulomb_eq]
    refine congrArg₂ _ ?_ rfl
    --> ⊢ ∑ x, (∏ x_1, if x_1 = x then qm_slopes (ueB p) ((posB (ucB p)).ofLp x_1) (ulB p ↑x_1) (ueB q) ((posB (ucB q)).ofLp x_1) (ulB q ↑x_1) else qm_overlap (ueB p) ((posB (ucB p)).ofLp x_1) (ulB p ↑x_1) (ueB q) ((posB (ucB q)).ofLp x_1) (ulB q ↑x_1)) / 2 = ∑ k ∈ range 3, (∏ j ∈ range 3, if j = k then qm_slopes (ueB p) (uXB p j) (ulB p j) (ueB q) (uXB q j) (ulB q j) else uoB p q j) / 2
    simp only [Finset.sum_range, Finset.prod_range, Fin.val_inj]; /-> ⊢ … = ∑ x, (∏ x_1, if x_1 = x then qm_slopes (ueB p) (uXB p ↑x_1) (ulB p ↑x_1) (ueB q) (uXB q ↑x_1) (ulB q ↑x_1) else uoB p q ↑x_1) / 2 -/ rfl
  --> p : ℕ;  hp : p < umB;  q : ℕ;  hq : q < umB;  r : ℕ;  hr : r < umB;  s : ℕ;  hs : s < umB
  --> ⊢ ∫ (y : Space) (z : Space), combine unB ub_B uUB p y * combine unB ub_B uUB q y * (combine unB ub_B uUB r z * combine unB ub_B uUB s z) / ‖y - z‖ = c3B (fun g => c3B (fun h => JfB h g) (utB p q)) (utB r s)
  · have k : Rapid fun y => combine unB ub_B uUB p y * combine unB ub_B uUB q y := (show ∀ f g : Space → ℝ, Trial f → Trial g → Rapid fun y => f y * g y from fun f g a b => by fun_prop) _ _ (orb.trial p hp) (orb.trial q hq)
    have := ch _ k _ (fun g hg => (ch _ (rh g hg) _ (J g hg) p hp q hq).symm (rh g hg)) r hr s hs
    --> this : RP (fun y => combine unB ub_B uUB p y * combine unB ub_B uUB q y) (fun y => combine unB ub_B uUB r y * combine unB ub_B uUB s y) (c3B (fun g => c3B (fun h => JfB h g) (utB p q)) (utB r s))
    exact (this.symm k).2
  --> ⊢ (Tot uDB uIB uJB uAB uBB uTB (nuclearRepulsion geometryB - ubB) (fun p q => if p % 2 = q % 2 then uKB (p / 2) (q / 2) else 0) fun p q r s => if p % 2 = q % 2 ∧ r % 2 = s % 2 then c3B (fun g => c3B (fun h => JfB h g) (utB (p / 2) (q / 2))) (utB (r / 2) (s / 2)) else 0) < 0
  · rw [totB, nrepB]; exact neg
end My
end
end

-- Module Main
def Main.Facts : Prop :=
  (((-(5.9345 : ℝ)) ≤ ((Numerics.«lbA») - (Numerics.«ubB»))) ∧ (((Numerics.«ubA») - (Numerics.«lbB»)) ≤ (6.1496 : ℝ))) ∧
  True
theorem Facts.OneA (h : _root_.Facts) : OneA.Facts := …  -- left out, as it's much like another proof
theorem Facts.Ker (h : _root_.Facts) : Ker.Facts := …  -- left out, as it's much like another proof
theorem Facts.At0 (h : _root_.Facts) : At0.Facts := …  -- left out, as it's much like another proof
theorem Facts.At1 (h : _root_.Facts) : At1.Facts := …  -- left out, as it's much like another proof
theorem Facts.At2 (h : _root_.Facts) : At2.Facts := …  -- left out, as it's much like another proof
theorem Facts.LowA (h : _root_.Facts) : LowA.Facts :=
  ⟨h.2.2.2.2.2.2.2.2.2.2.2.2.2.2.2.2.2.2.2.2.2.2.2.2.2.2.2.2.2.2.2.2.2.2.2.2.2.2.2.2.2.2.2.2.2.2.1, h.2.2.2.2.2.2.2.2.2.2.2.2.2.2.2.2.2.2.2.2.2.2.2.2.2.2.2.2.2.2.2.2.2.2.2.2.2.2.2.2.2.2.2.2.2.2.2.1, h.2.2.2.2.2.2.2.2.2.2.2.2.2.2.2.2.2.2.2.2.2.2.2.2.2.2.2.2.2.2.2.2.2.2.2.2.2.2.2.2.2.2.2.2.2.2.2.2.1, h.2.2.2.2.2.2.2.2.2.2.2.2.2.2.2.2.2.2.2.2.2.2.2.2.2.2.2.2.2.2.2.2.2.2.2.2.2.2.2.2.2.2.2.2.2.2.2.2.2.1, h.2.2.2.2.2.2.2.2.2.2.2.2.2.2.2.2.2.2.2.2.2.2.2.2.2.2.2.2.2.2.2.2.2.2.2.2.2.2.2.2.2.2.2.2.2.2.2.2.2.2.1, h.2.2.2.2.2.2.2.2.2.2.2.2.2.2.2.2.2.2.2.2.2.2.2.2.2.2.2.2.2.2.2.2.2.2.2.2.2.2.2.2.2.2.2.2.2.2.2.2.2.2.2.1, h.2.2.2.2.2.2.2.2.2.2.2.2.2.2.2.2.2.2.2.2.2.2.2.2.2.2.2.2.2.2.2.2.2.2.2.2.2.2.2.2.2.2.2.2.2.2.2.2.2.2.2.2.1, h.2.2.2.2.2.2.2.2.2.2.2.2.2.2.2.2.2.2.2.2.2.2.2.2.2.2.2.2.2.2.2.2.2.2.2.2.2.2.2.2.2.2.2.2.2.2.2.2.2.2.2.2.2.1, h.2.2.2.2.2.2.2.2.2.2.2.2.2.2.2.2.2.2.2.2.2.2.2.2.2.2.2.2.2.2.2.2.2.2.2.2.2.2.2.2.2.2.2.2.2.2.2.2.2.2.2.2.2.2.1, h.2.2.2.2.2.2.2.2.2.2.2.2.2.2.2.2.2.2.2.2.2.2.2.2.2.2.2.2.2.2.2.2.2.2.2.2.2.2.2.2.2.2.2.2.2.2.2.2.2.2.2.2.2.2.2.1, trivial⟩
theorem Facts.OneB (h : _root_.Facts) : OneB.Facts := …  -- left out, as it's much like another proof
theorem Facts.LowB (h : _root_.Facts) : LowB.Facts :=
  ⟨h.2.2.2.2.2.2.2.2.2.2.2.2.2.2.2.2.2.2.2.2.2.2.2.2.2.2.2.2.2.2.2.2.2.2.2.2.2.2.2.2.2.2.2.2.2.2.2.2.2.2.2.2.2.2.2.2.2.2.2.2.2.2.2.2.1, h.2.2.2.2.2.2.2.2.2.2.2.2.2.2.2.2.2.2.2.2.2.2.2.2.2.2.2.2.2.2.2.2.2.2.2.2.2.2.2.2.2.2.2.2.2.2.2.2.2.2.2.2.2.2.2.2.2.2.2.2.2.2.2.2.2.1, h.2.2.2.2.2.2.2.2.2.2.2.2.2.2.2.2.2.2.2.2.2.2.2.2.2.2.2.2.2.2.2.2.2.2.2.2.2.2.2.2.2.2.2.2.2.2.2.2.2.2.2.2.2.2.2.2.2.2.2.2.2.2.2.2.2.2.1, h.2.2.2.2.2.2.2.2.2.2.2.2.2.2.2.2.2.2.2.2.2.2.2.2.2.2.2.2.2.2.2.2.2.2.2.2.2.2.2.2.2.2.2.2.2.2.2.2.2.2.2.2.2.2.2.2.2.2.2.2.2.2.2.2.2.2.2.1, h.2.2.2.2.2.2.2.2.2.2.2.2.2.2.2.2.2.2.2.2.2.2.2.2.2.2.2.2.2.2.2.2.2.2.2.2.2.2.2.2.2.2.2.2.2.2.2.2.2.2.2.2.2.2.2.2.2.2.2.2.2.2.2.2.2.2.2.2.1, h.2.2.2.2.2.2.2.2.2.2.2.2.2.2.2.2.2.2.2.2.2.2.2.2.2.2.2.2.2.2.2.2.2.2.2.2.2.2.2.2.2.2.2.2.2.2.2.2.2.2.2.2.2.2.2.2.2.2.2.2.2.2.2.2.2.2.2.2.2.1, h.2.2.2.2.2.2.2.2.2.2.2.2.2.2.2.2.2.2.2.2.2.2.2.2.2.2.2.2.2.2.2.2.2.2.2.2.2.2.2.2.2.2.2.2.2.2.2.2.2.2.2.2.2.2.2.2.2.2.2.2.2.2.2.2.2.2.2.2.2.2.1, h.2.2.2.2.2.2.2.2.2.2.2.2.2.2.2.2.2.2.2.2.2.2.2.2.2.2.2.2.2.2.2.2.2.2.2.2.2.2.2.2.2.2.2.2.2.2.2.2.2.2.2.2.2.2.2.2.2.2.2.2.2.2.2.2.2.2.2.2.2.2.2.1, h.2.2.2.2.2.2.2.2.2.2.2.2.2.2.2.2.2.2.2.2.2.2.2.2.2.2.2.2.2.2.2.2.2.2.2.2.2.2.2.2.2.2.2.2.2.2.2.2.2.2.2.2.2.2.2.2.2.2.2.2.2.2.2.2.2.2.2.2.2.2.2.2.1, h.2.2.2.2.2.2.2.2.2.2.2.2.2.2.2.2.2.2.2.2.2.2.2.2.2.2.2.2.2.2.2.2.2.2.2.2.2.2.2.2.2.2.2.2.2.2.2.2.2.2.2.2.2.2.2.2.2.2.2.2.2.2.2.2.2.2.2.2.2.2.2.2.2.1, trivial⟩
theorem Facts.UpA (h : _root_.Facts) : UpA.Facts := …  -- left out, as it's much like another proof
theorem Facts.UpB (h : _root_.Facts) : UpB.Facts :=
  ⟨h.2.2.2.2.2.2.2.2.2.2.2.2.2.2.2.2.2.2.2.2.2.2.2.2.2.2.2.2.2.2.2.2.2.2.2.2.2.2.2.2.2.2.2.2.2.2.2.2.2.2.2.2.2.2.2.2.2.2.2.2.2.2.2.2.2.2.2.2.2.2.2.2.2.2.2.2.2.2.2.2.1, h.2.2.2.2.2.2.2.2.2.2.2.2.2.2.2.2.2.2.2.2.2.2.2.2.2.2.2.2.2.2.2.2.2.2.2.2.2.2.2.2.2.2.2.2.2.2.2.2.2.2.2.2.2.2.2.2.2.2.2.2.2.2.2.2.2.2.2.2.2.2.2.2.2.2.2.2.2.2.2.2.2.1, h.2.2.2.2.2.2.2.2.2.2.2.2.2.2.2.2.2.2.2.2.2.2.2.2.2.2.2.2.2.2.2.2.2.2.2.2.2.2.2.2.2.2.2.2.2.2.2.2.2.2.2.2.2.2.2.2.2.2.2.2.2.2.2.2.2.2.2.2.2.2.2.2.2.2.2.2.2.2.2.2.2.2.1, h.2.2.2.2.2.2.2.2.2.2.2.2.2.2.2.2.2.2.2.2.2.2.2.2.2.2.2.2.2.2.2.2.2.2.2.2.2.2.2.2.2.2.2.2.2.2.2.2.2.2.2.2.2.2.2.2.2.2.2.2.2.2.2.2.2.2.2.2.2.2.2.2.2.2.2.2.2.2.2.2.2.2.2.1, h.2.2.2.2.2.2.2.2.2.2.2.2.2.2.2.2.2.2.2.2.2.2.2.2.2.2.2.2.2.2.2.2.2.2.2.2.2.2.2.2.2.2.2.2.2.2.2.2.2.2.2.2.2.2.2.2.2.2.2.2.2.2.2.2.2.2.2.2.2.2.2.2.2.2.2.2.2.2.2.2.2.2.2.2.1, h.2.2.2.2.2.2.2.2.2.2.2.2.2.2.2.2.2.2.2.2.2.2.2.2.2.2.2.2.2.2.2.2.2.2.2.2.2.2.2.2.2.2.2.2.2.2.2.2.2.2.2.2.2.2.2.2.2.2.2.2.2.2.2.2.2.2.2.2.2.2.2.2.2.2.2.2.2.2.2.2.2.2.2.2.2.1, trivial⟩
theorem Facts.Main (h : _root_.Facts) : Main.Facts :=
  ⟨h.2.2.2.2.2.2.2.2.2.2.2.2.2.2.2.2.2.2.2.2.2.2.2.2.2.2.2.2.2.2.2.2.2.2.2.2.2.2.2.2.2.2.2.2.2.2.2.2.2.2.2.2.2.2.2.2.2.2.2.2.2.2.2.2.2.2.2.2.2.2.2.2.2.2.2.2.2.2.2.2.2.2.2.2.2.2.1, trivial⟩
section
theorem main : Facts → Claim (-5.9345) ∧ ¬Claim (6.1496) := fun h => by
  --> ⊢ Claim (-5.9345) ∧ ¬Claim 6.1496
  have a := My.lowerA h.Ker h.OneA h.LowA h.At0 h.At1 h.At2
  --> a : Numerics.lbA ≤ (molecule 21 11 geometryA).groundEnergy
  have b := My.lowerB h.Ker h.OneB h.LowB h.At0 h.At1 h.At2
  --> b : Numerics.lbB ≤ (molecule 21 11 geometryB).groundEnergy
  have c := My.upperA h.UpA
  --> c : (molecule 21 11 geometryA).groundEnergy < Numerics.ubA
  have d := My.upperB h.UpB
  --> d : (molecule 21 11 geometryB).groundEnergy < Numerics.ubB
  obtain ⟨e,f⟩ := h.Main.1
  --> e : -5.9345 ≤ Numerics.lbA - Numerics.ubB;  f : Numerics.ubA - Numerics.lbB ≤ 6.1496
  unfold Claim quantity
  --> ⊢ -5.9345 ≤ (molecule 21 11 geometryA).groundEnergy - (molecule 21 11 geometryB).groundEnergy ∧ ¬6.1496 ≤ (molecule 21 11 geometryA).groundEnergy - (molecule 21 11 geometryB).groundEnergy
  exact ⟨by linarith, by linarith⟩
end
```
